# Effect of the nuclear size in C₂H₇NO: bounds proved in Lean

## Problem

I want rigorous lower and upper bounds on the rise in the ground-state energy of the molecule C₂H₇NO (SMILES COCN) when its oxygen nucleus at (-0.901, 0.94, 0) is a uniformly charged ball of radius 0.0000571 bohr instead of a point, in hartree. The Hamiltonian is the nonrelativistic Coulomb one, with fixed nuclei. The Lean file below gives their positions in bohr. No other nucleus changes from a point. Each energy is the infimum over states of every spin.

## Result

The exact value is between 0 and 0.0000164152405.

## The claim in Lean 4

```lean
import Mathlib

open MeasureTheory

abbrev Space := EuclideanSpace ℝ (Fin 3)

/-- `N` quantum particles: their masses, their potential energy, and a condition on their wave function. -/
structure Particles (N : ℕ) where
  mass : Fin N → ℝ
  potential : (Fin N → Space) → ℝ
  Allowed : ((Fin N → Space) → ℝ) → Prop

def Particles.IsState {N : ℕ} (S : Particles N) (ψ : (Fin N → Space) → ℝ) : Prop :=
  ContDiff ℝ (⊤ : ℕ∞) ψ ∧ HasCompactSupport ψ ∧ S.Allowed ψ ∧ ∫ x, ψ x ^ 2 = 1

noncomputable def kinetic {N : ℕ} (mass : Fin N → ℝ) (ψ : (Fin N → Space) → ℝ)
    (x : Fin N → Space) : ℝ :=
  ∑ i, ∑ k, fderiv ℝ ψ x (Pi.single i (EuclideanSpace.single k 1)) ^ 2 / (2 * mass i)

noncomputable def Particles.energy {N : ℕ} (S : Particles N) (ψ : (Fin N → Space) → ℝ) : ℝ :=
  ∫ x, (kinetic S.mass ψ x + S.potential x * ψ x ^ 2)

noncomputable def Particles.groundEnergy {N : ℕ} (S : Particles N) : ℝ :=
  sInf (S.energy '' {ψ | S.IsState ψ})

/-- The Pauli principle for electrons, of which the first `up` have spin up and the rest spin down. -/
def Pauli {N : ℕ} (up : ℕ) (ψ : (Fin N → Space) → ℝ) : Prop :=
  ∀ i j : Fin N, i ≠ j → (i.val < up ↔ j.val < up) → ∀ x, ψ (x ∘ Equiv.swap i j) = -ψ x

/-- The Coulomb energy of electrons at `x`, among nuclei given as (charge, position). -/
noncomputable def coulomb {N : ℕ} (nuclei : List (ℝ × Space)) (x : Fin N → Space) : ℝ :=
  ∑ i, ((∑ j ∈ Finset.Iio i, 1 / ‖x i - x j‖) - (nuclei.map fun n => n.1 / ‖x i - n.2‖).sum)

/-- The Coulomb repulsion of the nuclei, with each pair counted once. -/
noncomputable def nuclearRepulsion : List (ℝ × Space) → ℝ
  | [] => 0
  | n :: rest => (rest.map fun m => n.1 * m.1 / ‖n.2 - m.2‖).sum + nuclearRepulsion rest

/-- `N` electrons, `up` of them with spin up, among fixed nuclei. -/
noncomputable def molecule (N up : ℕ) (nuclei : List (ℝ × Space)) : Particles N where
  mass _ := 1
  potential x := coulomb nuclei x + nuclearRepulsion nuclei
  Allowed := Pauli up

/-- The same particles, with a further condition on their wave function. -/
def Particles.restrict {N : ℕ} (S : Particles N) (P : ((Fin N → Space) → ℝ) → Prop) : Particles N :=
  { S with Allowed := fun ψ => S.Allowed ψ ∧ P ψ }

/-- The same particles, with `V` added to their potential energy. -/
def Particles.perturb {N : ℕ} (S : Particles N) (V : (Fin N → Space) → ℝ) : Particles N :=
  { S with potential := fun x => S.potential x + V x }

/-- The energy levels, by the min-max principle. They are counted from 0, with multiplicity. -/
noncomputable def Particles.level {N : ℕ} (S : Particles N) (k : ℕ) : ℝ :=
  sInf {E | ∃ ψ : Fin (k + 1) → (Fin N → Space) → ℝ, ∀ c : Fin (k + 1) → ℝ, ∑ a, c a ^ 2 = 1 →
    S.IsState (∑ a, c a • ψ a) ∧ S.energy (∑ a, c a • ψ a) ≤ E}

noncomputable def mean {N : ℕ} (f ψ : (Fin N → Space) → ℝ) : ℝ :=
  ∫ x, f x * ψ x ^ 2

/-- The value of `A` in the ground state, or its least value if there are several: the lower limit of
`A ψ` as the energy of `ψ` tends to the lowest. -/
noncomputable def Particles.groundValue {N : ℕ} (S : Particles N) (A : ((Fin N → Space) → ℝ) → ℝ) : ℝ :=
  sSup {a | ∃ ε > 0, ∀ ψ, S.IsState ψ → S.energy ψ ≤ S.groundEnergy + ε → a ≤ A ψ}

/-- The change in the energy of electrons at `x` when a point charge `Z` at `p` is spread evenly over a
ball of radius `a`. -/
noncomputable def spreadCharge {N : ℕ} (Z : ℝ) (p : Space) (a : ℝ) (x : Fin N → Space) : ℝ :=
  ∑ i, if ‖x i - p‖ < a then Z / ‖x i - p‖ - Z * (3 * a ^ 2 - ‖x i - p‖ ^ 2) / (2 * a ^ 3) else 0

noncomputable def nuclei : List (ℝ × Space) :=
  [(6, !₂[-3.357, -0.052, 0]), (8, !₂[-0.901, 0.94, 0]), (6, !₂[1.013, -0.947, 0]),
   (7, !₂[3.473, 0.157, 0]), (1, !₂[-3.697, -1.213, 1.684]), (1, !₂[-3.697, -1.213, -1.684]),
   (1, !₂[-4.641, 1.554, 0]), (1, !₂[0.808, -2.147, -1.69]), (1, !₂[0.808, -2.147, 1.69]),
   (1, !₂[3.689, 1.27, 1.546]), (1, !₂[3.689, 1.27, -1.546])]

noncomputable def quantity : ℝ :=
  ((molecule 34 17 nuclei).perturb (spreadCharge 8 !₂[-0.901, 0.94, 0] 0.0000571)).groundEnergy
    - (molecule 34 17 nuclei).groundEnergy

def Claim (bound : ℝ) : Prop :=
  bound ≤ quantity
```

## Numerical facts

These assertions were checked in ball arithmetic. The proof assumes them, as the proposition `Facts` about exact real numbers, with their definitions in the namespace `Numerics`. A body of `...` stands for an array in the certificate.

```python
bits = 128
def size(i: Nat) -> Nat: ...
def knot(k: Nat) -> Real: ...
def cf(s: Nat, k: Nat) -> Real: ...
def rr(j: Nat) -> Real: ...
def rc(i: Nat) -> Real: ...
def par(j: Nat) -> Nat: ...
def ft(l: Nat, i: Nat, k: Nat) -> Real: ...
def cc(k: Nat) -> Real: ...
def vo(i: Nat) -> Real: ...
def ss(i: Nat) -> Real: ...
def fd(i: Nat, k: Nat) -> Real: ...
def pd(j: Nat, k: Nat) -> Real: ...
def yy(j: Nat) -> Real: ...
def mu() -> Real: ...
nk = size(0)
nc = size(1)
nf = size(2)
nb = size(3)
nr = size(4)
eps = 0.000001

# Splines in t = r^2: the vector field G(t) x and the weight W(t), with error radii on |t' - t| <= h.
def spl(s: Nat, p: Nat, t: Real) -> Real:
    return sum(cf(s, k) * max(knot(k) - t, 0) ** p for k in range(nk))
def e1(s: Nat, t: Real, h: Real) -> Real:
    return sum(abs(cf(s, k)) * min(h, max(knot(k) - t + h, 0)) for k in range(nk))
def e2(s: Nat, t: Real, h: Real) -> Real:
    return 2 * (abs(spl(s, 1, t)) + e1(s, t, h)) * h
def e3(t: Real, h: Real) -> Real:
    return 3 * (abs(spl(0, 2, t)) + e2(0, t, h)) * h
def em(a: Real, e: Real, b: Real, f: Real) -> Real:
    return abs(a) * f + e * abs(b) + e * f
def gp(t: Real) -> Real:
    return spl(0, 3, t) - 6 * (t * spl(0, 2, t))
def mp(t: Real) -> Real:
    return 12 * (t * spl(0, 1, t)) - 15 * spl(0, 2, t) - 2 * spl(1, 1, t)
def egp(t: Real, h: Real) -> Real:
    return e3(t, h) + 6 * em(t, h, spl(0, 2, t), e2(0, t, h))
def eb(t: Real, h: Real) -> Real:
    return em(t, h, mp(t), 12 * em(t, h, spl(0, 1, t), e1(0, t, h)) + 15 * e2(0, t, h) + 2 * e1(1, t, h))
def tm(a: Real, b: Real) -> Real:
    return (b ** 2 + a ** 2) / 2
def th(a: Real, b: Real) -> Real:
    return (b ** 2 - a ** 2) / 2
def Gl(a: Real, b: Real) -> Real:
    return spl(0, 3, tm(a, b)) - e3(tm(a, b), th(a, b))
def Gh(a: Real, b: Real) -> Real:
    return spl(0, 3, tm(a, b)) + e3(tm(a, b), th(a, b))
def Wl(a: Real, b: Real) -> Real:
    return spl(1, 2, tm(a, b)) - e2(1, tm(a, b), th(a, b))
def Wh(a: Real, b: Real) -> Real:
    return spl(1, 2, tm(a, b)) + e2(1, tm(a, b), th(a, b))
def gl(a: Real, b: Real) -> Real:
    return gp(tm(a, b)) - egp(tm(a, b), th(a, b))
def gg(r: Real) -> Real:
    return r * spl(0, 3, r ** 2)

assert 0 < nc and rr(0) == 0 and rr(nf + 1) == rc(nc) and 0 <= mu() and all(knot(k) <= rc(nc) ** 2 for k in range(nk))
assert all(0 <= rc(i) and rc(i) < rc(i + 1) for i in range(nc))
assert all(rr(j) < rr(j + 1) and 0 < rr(j + 1) and par(j) < nc and rc(par(j)) <= rr(j) and rr(j + 1) <= rc(par(j) + 1) for j in range(nf + 1))

# The pair term dominates a positive-definite kernel.
@table(nc)
def cG(i: Nat) -> Real:
    return Gl(rc(i), rc(i + 1))
@table(nc)
def cW(i: Nat) -> Real:
    return Wl(rc(i), rc(i + 1)) + eps
@table(nc)
def cg(i: Nat) -> Real:
    return gl(rc(i), rc(i + 1))
@table(nc + 1)
def cv(i: Nat) -> Real:
    return gg(rc(i))
def dd0(i: Nat, j: Nat, d: Real) -> Real:
    return d - (max(d - cg(i), 0) * (rc(i + 1) - rc(i)) + max(d - cg(j), 0) * (rc(j + 1) - rc(j))) / (rc(i) - rc(j + 1))
def dd(i: Nat, j: Nat) -> Real:
    return dd0(i, j, (cv(i) - cv(j + 1)) / (rc(i) - rc(j + 1))) if rc(j + 1) < rc(i) else gl(min(rc(i), rc(j)), max(rc(i + 1), rc(j + 1)))
def KK(l: Nat, i: Nat, j: Nat) -> Real:
    return sum(ft(l, i, k) * ft(l, j, k) for k in range(nb))
def ptest(c: Real, h: Real, k0: Real, k1: Real, k2: Real, d: Real, lo: Real, hi: Real, A: Real, B: Real) -> Real:
    return A - d / (d + lo * (1 - c - h)) * B - max(k0 + k1 * c + k2 * c ** 2 + abs(k1 + 2 * k2 * c) * h + abs(k2) * h ** 2, 0) * sqrt(d + hi * (1 - c + h))
def prec(n: Nat, c: Real, h: Real, k0: Real, k1: Real, k2: Real, d: Real, lo: Real, hi: Real, A: Real, B: Real) -> Nat:
    return 1 if n == 0 else (0 if 0 <= ptest(c, h, k0, k1, k2, d, lo, hi, A, B) else prec(n - 1, c - h / 2, h / 2, k0, k1, k2, d, lo, hi, A, B) + prec(n - 1, c + h / 2, h / 2, k0, k1, k2, d, lo, hi, A, B))
assert all(0 <= cW(j) and 0 <= cW(j) + dd(nc - 1, j) and 0 <= cW(j) + cG(j) / 2 for j in range(nc))
assert all(prec(30, 0, 1, KK(0, i, j) - KK(2, i, j) / 3, KK(1, i, j), KK(2, i, j), max(rc(i + 1) - rc(j), rc(j + 1) - rc(i)) ** 2, 2 * rc(i) * rc(j), 2 * rc(i + 1) * rc(j + 1), cW(i) + cW(j) + (cG(i) + cG(j)) / 2, max((cG(i) + cG(j)) / 2 - dd(i, j), 0)) == 0 for i in range(nc) for j in range(i + 1))

# The other ten nuclei, relative to oxygen.
@table(10)
def nZ(k: Nat) -> Real:
    return 6 if k < 2 else 7 if k == 2 else 1
@table(10)
def nx(k: Nat) -> Real:
    return -2.456 if k == 0 else 1.914 if k == 1 else 4.374 if k == 2 else -2.796 if k < 5 else -3.74 if k == 5 else 1.709 if k < 8 else 4.59
@table(10)
def ny(k: Nat) -> Real:
    return -0.992 if k == 0 else -1.887 if k == 1 else -0.783 if k == 2 else -2.153 if k < 5 else 0.614 if k == 5 else -3.087 if k < 8 else 0.33
@table(10)
def nz(k: Nat) -> Real:
    return 1.684 if k == 3 else -1.684 if k == 4 else -1.69 if k == 6 else 1.69 if k == 7 else 1.546 if k == 8 else -1.546 if k == 9 else 0
def ln(x: Real, y: Real, z: Real) -> Real:
    return sqrt(x ** 2 + y ** 2 + z ** 2)
@table(10)
def nd(k: Nat) -> Real:
    return ln(nx(k), ny(k), nz(k))
def term(A: Real, B: Real, lo: Real, hi: Real) -> Real:
    return A / lo - min(B / lo ** 3, B / hi ** 3)
def term2(A: Real, B: Real, d: Real, e: Real, m: Real) -> Real:
    return term(A, B, max(d - e, m), d + e)
def vb(x: Real, y: Real, z: Real, e: Real, a: Real, b: Real, A: Real, G: Real) -> Real:
    return sum(nZ(k) * term2(A, min(G * (nd(k) ** 2 - b ** 2), G * (nd(k) ** 2 - a ** 2)), ln(x - nx(k), y - ny(k), z - nz(k)), e, nd(k) - b) for k in range(10))
def sh(x: Real, h: Real, i: Nat) -> Real:
    return x - h / 2 if i == 0 else x + h / 2
def box(n: Nat, x: Real, y: Real, z: Real, h: Real, a: Real, b: Real, A: Real, G: Real, v: Real) -> Nat:
    return 1 if n == 0 else (0 if ln(x, y, z) + 1.733 * h < a or b < ln(x, y, z) - 1.733 * h or vb(x, y, z, 1.733 * h, a, b, A, G) <= v else sum(box(n - 1, sh(x, h, i), sh(y, h, j), sh(z, h, k), h / 2, a, b, A, G, v) for i in range(2) for j in range(2) for k in range(2)))
assert all(all(rc(i + 1) < nd(k) for k in range(10)) and box(16, 0, 0, 0, rc(i + 1), rc(i), rc(i + 1), max(Wh(rc(i), rc(i + 1)) + Gh(rc(i), rc(i + 1)) / 2, 0), cG(i) / 2, vo(i)) == 0 for i in range(nc))

# Radial quadratic form on each fine cell, and Riccati certificates for l = 0 and l > 0.
@table(nc)
def uu(i: Nat) -> Real:
    return sum(cc(k) * ft(0, i, k) for k in range(nb)) - (KK(0, i, i) + KK(1, i, i) + 2 / 3 * KK(2, i, i)) / 2
@table(nf + 1)
def qe(j: Nat) -> Real:
    return eb(tm(rr(j), rr(j + 1)), th(rr(j), rr(j + 1)))
@table(nf + 1)
def qa(j: Nat) -> Real:
    return gl(rr(j), rr(j + 1)) + Wl(rr(j), rr(j + 1)) / 2 + eps / 4 - qe(j) * ss(par(j)) / 2
@table(nf + 1)
def qb(j: Nat) -> Real:
    return tm(rr(j), rr(j + 1)) * mp(tm(rr(j), rr(j + 1)))
@table(nf + 1)
def qc(j: Nat) -> Real:
    v = uu(par(j)) + mu() - vo(par(j))
    s = Gh(rr(j), rr(j + 1)) + Wh(rr(j), rr(j + 1))
    return min(v * rr(j) ** 2, v * rr(j + 1) ** 2) - 8 * (max(s, 0) * rr(j + 1)) - 4 * rr(j + 1) * max(0.0000571 - rr(j), 0) ** 2 * (2 * 0.0000571 + rr(j + 1)) / 0.0000571 ** 3 / 0.0000000052 + eps / 32 - qe(j) / ss(par(j)) / 2
@table(nf + 1)
def qd(j: Nat) -> Real:
    return Gl(rr(j), rr(j + 1)) + Wl(rr(j), rr(j + 1)) / 2 + eps / 4
assert all(0 < ss(par(j)) and 0 < qa(j) and 0 <= qd(j) for j in range(nf + 1)) and qb(0) ** 2 <= 4 * qa(0) * qc(0)
assert 0 <= yy(nf) and yy(0) <= 0 and all((qb(j + 1) * rr(j + e + 1) - 2 * yy(j + e)) ** 2 <= 4 * (qa(j + 1) * rr(j + 1) ** 2) * (qc(j + 1) + 2 * qd(j + 1) - (yy(j + 1) - yy(j)) / (rr(j + 1 + 1) - rr(j + 1))) for j in range(nf) for e in range(2))
def PM(j: Nat, a: Nat, b: Nat) -> Real:
    return pd(j, max(a, b) * (max(a, b) + 1) // 2 + min(a, b))
def ff(j: Nat, k: Nat) -> Real:
    return fd(par(j + 1), k)
def MT(j: Nat, e: Nat, a: Nat, b: Nat) -> Real:
    return (qa(j + 1) * rr(j + 1) ** 2 if b == 0 else (qb(j + 1) * rr(e + 1) if b - 1 == 0 else 0) - 2 * PM(e, 0, b - 1)) if a == 0 else (0 if b == 0 else ((qc(j + 1) if b - 1 == 0 else 0) - 2 * sum(ff(j, k) * PM(e, k + 1, b - 1) for k in range(nr)) if a - 1 == 0 else 0) - (PM(j + 1, a - 1, b - 1) - PM(j, a - 1, b - 1)) / (rr(j + 1 + 1) - rr(j + 1)))
assert all(psd(nr + 1 + 1, lambda a, b: MT(j, j + e, a, b)) for j in range(nf) for e in range(2))
assert PM(0, 0, 0) <= 0 and psd(nr + 1, lambda a, b: PM(nf, a, b) + ((0 if a == 0 else 4 * pi) if a == b else 0))
@table(nr)
def LK(k: Nat) -> Real:
    return sum(4 * pi * ((rr(j + 1 + 1) - rr(j + 1)) * (ff(j, k) ** 2 / rr(j + 1) ** 2)) for j in range(nf))
total = sum(2 * LK(k) for k in range(nr)) + sum(cc(k) ** 2 for k in range(nb)) / 2 + 34 * (mu() + 9248 * eps)
assert all(0 < LK(k) for k in range(nr)) and show(0.0000000052 * total) <= 0.0000164152404
assert 1 <= rc(nc)
```

The certificate's arrays, by value or by size: size = [49, 4473, 88515, 10, 6]; knot: 49; cf: 2 × 49; rr: 88517; rc: 4474; par: 88516; ft: 3 × 4473 × 10; cc: 10; vo: 4473; ss: 4473; fd: 4473 × 6; pd: 88516 × 28; yy: 88516; mu = 0.061735696623310334.

The calls to `show` printed:

```text
[1.641524032132650507067027e-5 +/- 1.20e-30]
```

## Proof

Comments that start with `-->` or `/->` are Lean's own output: what is new in the first goal and its hypotheses before the next tactic, apart from very long entries. In them, … is a subterm that hasn't changed since that goal or hypothesis was last shown.

```lean
noncomputable section
namespace S
open MeasureTheory Filter Topology
section
variable {E : Type} [NormedAddCommGroup E] [NormedSpace ℝ E]
def D (v : E) (f : E → ℝ) (x : E) : ℝ := fderiv ℝ f x v
structure Test (f : E → ℝ) : Prop where
  s : ContDiff ℝ (⊤:ℕ∞) f
  k : HasCompactSupport f
variable {f g ψ : E → ℝ} {u v x : E}
lemma Test.c (h : Test f) : Continuous f := h.s.continuous
lemma Test.c1 (h : Test f) : ContDiff ℝ 1 f := h.s.of_le (by simp)
lemma Test.df (h : Test f) : Differentiable ℝ f := h.c1.differentiable (by simp)
lemma Test.d (h : Test f) (v : E) : Test (D v f) :=
  ⟨(h.s.fderiv_right (by simp)).clm_apply contDiff_const, h.k.fderiv_apply ℝ v⟩
lemma cD (h : ContDiff ℝ 1 f) (v : E) : Continuous (D v f) :=
  (h.continuous_fderiv (by simp)).clm_apply continuous_const
lemma van (h : x ∉ tsupport f) : f x = 0 ∧ (∀ v, D v f x = 0) ∧ ∀ u v, D u (D v f) x = 0 := by
  have a : ∀ (f : E → ℝ) v, x ∉ tsupport f → x ∉ tsupport (D v f) := fun f v h h' => h (tsupport_fderiv_apply_subset ℝ v h')
  exact ⟨image_eq_zero_of_notMem_tsupport h, fun v => image_eq_zero_of_notMem_tsupport (a _ _ h), fun u v => image_eq_zero_of_notMem_tsupport (a _ _ (a _ _ h))⟩
lemma Test.cs (h : Test ψ) (z : ∀ x, ψ x = 0 → (∀ v, D v ψ x = 0) → (∀ u v, D u (D v ψ) x = 0) → f x = 0) : HasCompactSupport f :=
  .intro h.k fun x hx => z x (van hx).1 (van hx).2.1 (van hx).2.2
macro "csup" h:term : tactic => `(tactic| exact Test.cs $h (fun x h1 h2 h3 => by simp [h1,h2,h3]))
macro "cont" h:term : tactic => `(tactic| (have := Test.c $h; have := fun v => (Test.d $h v).c; have := fun u v => ((Test.d $h v).d u).c; fun_prop))
macro "intg" h:term : tactic => `(tactic| exact Continuous.integrable_of_hasCompactSupport (by cont $h) (by csup $h))
lemma line (h : Differentiable ℝ f) (x v : E) : HasDerivAt (fun t : ℝ => f (x+t•v)) (D v f x) 0 :=
  (h x).hasFDerivAt.hasLineDerivAt v
lemma D_mul (hf : Differentiable ℝ f) (hg : Differentiable ℝ g) : D v (fun x => f x*g x) x = D v f x*g x+f x*D v g x := by
  simp [D, fderiv_fun_mul (hf x) (hg x)]; ring
lemma D_add (hf : Differentiable ℝ f) (hg : Differentiable ℝ g) : D v (f+g) = D v f+D v g := by
  ext x; /-> x : E  ⊢ D v (f + g) x = (D v f + D v g) x -/ simp [D, fderiv_add (hf x) (hg x)]
lemma D_smul (c : ℝ) : D v (c•f) = c•D v f := by
  ext x; simp [D, fderiv_const_smul_field]
lemma D_comp {h : ℝ → ℝ} {a} (hf : Differentiable ℝ f) (hh : HasDerivAt h a (f x)) : D v (fun x => h (f x)) x = a*D v f x := by
  have := (hh.comp_hasFDerivAt x (hf x).hasFDerivAt).fderiv
  exact congrArg (· v) this
lemma D_aff {F : Type} [NormedAddCommGroup F] [NormedSpace ℝ F] {f : F → ℝ} (hf : Differentiable ℝ f) (L : E → F) (hL : Differentiable ℝ L) (w : F) (h : ∀ t : ℝ, L (x+t•v) = L x+t•w) : D v (fun x => f (L x)) x = D w f (L x) := by
  apply (line (hf.comp hL) x v).unique
  --> ⊢ HasDerivAt (fun t => (f ∘ L) (x + t • v)) (D w f (L x)) 0
  simpa [h] using line hf (L x) w
def ek (k : Fin 3) : Space := EuclideanSpace.single k 1
lemma nsq (x : Space) : ‖x‖^2 = ∑ k, x k^2 := by simp [EuclideanSpace.norm_sq_eq]
@[simp] lemma iek (x : Space) (k) : inner ℝ x (ek k) = x k := by simp [ek, EuclideanSpace.inner_single_right]
@[fun_prop] lemma cnsq {n} {L : E → Space} (h : ContDiff ℝ n L) : ContDiff ℝ n (fun x => ‖L x‖^2) := h.norm_sq ℝ
lemma D_rad (A : E →L[ℝ] Space) (p) {h : ℝ → ℝ} {a} (hh : HasDerivAt h a (‖A x-p‖^2)) : D v (fun x => h (‖A x-p‖^2)) x = 2*a*inner ℝ (A x-p) (A v) := by
  have := (hh.comp_hasFDerivAt x ((A.hasFDerivAt.sub_const p).norm_sq)).fderiv
  --> this : fderiv ℝ (h ∘ fun x => ‖A x - p‖ ^ 2) x = a • 2 • (innerSL ℝ) (A x - p) ∘SL A
  refine (congrArg (· v) this).trans ?_
  --> ⊢ (a • 2 • (innerSL ℝ) (A x - p) ∘SL A) v = 2 * a * inner ℝ (A x - p) (A v)
  simp [inner_sub_left]; /-> ⊢ a * (2 * (inner ℝ (A x) (A v) - inner ℝ p (A v))) = 2 * a * (inner ℝ (A x) (A v) - inner ℝ p (A v)) -/ ring
lemma D_co (A : E →L[ℝ] Space) (p) (k) : D v (fun x => (A x-p) k) x = A v k :=
  congrArg (· v) ((EuclideanSpace.proj (𝕜:=ℝ) k).hasFDerivAt.comp x (A.hasFDerivAt.sub_const p)).fderiv
lemma df1 (h : ContDiff ℝ 1 f) : Differentiable ℝ f := h.differentiable (by simp)
variable [FiniteDimensional ℝ E] [MeasureSpace E] [BorelSpace E] [(volume : Measure E).IsAddHaarMeasure]
def Pos (f : E → ℝ) : Prop := Integrable f ∧ 0 ≤ ∫ x, f x
lemma Pos.add (h : Pos f) (k : Pos g) : Pos fun x => f x+g x := ⟨h.1.add k.1, by rw [integral_add h.1 k.1]; exact add_nonneg h.2 k.2⟩
lemma Pos.sum {ι} (s : Finset ι) {f : ι → E → ℝ} (h : ∀ i ∈ s, Pos (f i)) : Pos fun x => ∑ i ∈ s, f i x :=
  ⟨integrable_finset_sum _ fun i hi => (h i hi).1, by rw [integral_finset_sum _ fun i hi => (h i hi).1]; /-> ⊢ 0 ≤ ∑ i ∈ s, ∫ (a : E), f i a -/ exact Finset.sum_nonneg fun i hi => (h i hi).2⟩
lemma Pos.all {ι} [Fintype ι] {f : ι → E → ℝ} (h : ∀ i, Pos (f i)) : Pos fun x => ∑ i, f i x := Pos.sum _ fun i _ => h i
lemma Pos.eq (h : Pos f) (k : ∀ x, f x = g x) : Pos g := funext k ▸ h
lemma Pos.le (h : Pos f) (i : Integrable g) (k : ∀ᵐ x, f x ≤ g x) : 0 ≤ ∫ x, g x := h.2.trans (integral_mono_ae h.1 i k)
lemma intD (h : ContDiff ℝ 1 f) (k : HasCompactSupport f) (v) : Integrable (D v f) ∧ ∫ x, D v f x = 0 := by
  have i : Integrable (D v f) := (cD h v).integrable_of_hasCompactSupport (k.fderiv_apply ℝ v)
  refine ⟨i, ?_⟩
  --> ⊢ ∫ (x : E), D v f x = 0
  have := integral_mul_fderiv_eq_neg_fderiv_mul_of_integrable (μ:=volume) (f:=fun _ => (1:ℝ)) (g:=f) (v:=v) (by simp) (i.const_mul 1) ((h.continuous.integrable_of_hasCompactSupport k).const_mul 1) (by simp) (fun x _ => df1 h x)
  --> this : ∫ (x : E), 1 * (fderiv ℝ f x) v = -∫ (x : E), (fderiv ℝ (fun x => 1) x) v * f x
  simpa [D] using this
lemma pos3 (hf : ContDiff ℝ 1 f) (hg : Test g) (h : Test ψ) (v) (c : ℝ) : Pos fun x => c*(D v f x*g x*ψ x+f x*D v g x*ψ x+f x*g x*D v ψ x) := by
  obtain ⟨a,b⟩ := intD ((hf.mul hg.c1).mul h.c1) h.k.mul_left v
  --> a : Integrable (D v fun x => f x * g x * ψ x) volume
  --> b : ∫ (x : E), D v (fun x => f x * g x * ψ x) x = 0
  refine Pos.eq ⟨a.const_mul c, by simp [integral_const_mul,b]⟩ fun x => ?_
  --> x : E
  --> ⊢ c * D v (fun x => f x * g x * ψ x) x = c * (D v f x * g x * ψ x + f x * D v g x * ψ x + f x * g x * D v ψ x)
  rw [D_mul (df1 (hf.mul hg.c1)) h.df, D_mul (df1 hf) hg.df]; /-> ⊢ c * ((D v f x * g x + f x * D v g x) * ψ x + f x * g x * D v ψ x) = … -/ ring
lemma ae_ne (A : E →L[ℝ] Space) (p) (h : A ≠ 0) : ∀ᵐ x, A x-p ≠ 0 := by
  by_cases e : ∃ y, A y = p
  --> e : ∃ y, A y = p
  · obtain ⟨y,rfl⟩ := e
    --> y : E  ⊢ ∀ᵐ (x : E), A x - A y ≠ 0
    have := Measure.addHaar_submodule volume A.toLinearMap.ker (fun k => h (by ext1 x; /-> k : (↑A).ker = ⊤;  x : E  ⊢ A x = 0 x -/ exact LinearMap.congr_fun (LinearMap.ker_eq_top.1 k) x))
    --> this : volume ↑(↑A).ker = 0
    rw [← measure_preimage_add_right _ (-y)] at this
    --> this : volume ((fun h => h + -y) ⁻¹' ↑(↑A).ker) = 0
    rw [ae_iff]; convert this using 2; ext x; /-> x : E  ⊢ x ∈ {a | ¬A a - A y ≠ 0} ↔ x ∈ (fun h => h + -y) ⁻¹' ↑(↑A).ker -/ simp [sub_eq_add_neg]
  --> e : ¬∃ y, A y = p
  · exact .of_forall fun x k => e ⟨x, sub_eq_zero.1 k⟩
lemma ne0 {A : E →L[ℝ] Space} (h : A v = ek 0) : A ≠ 0 := by
  rintro rfl; /-> h : 0 v = ek 0  ⊢ False -/ simpa [ek] using congrArg (· 0) h
lemma hardy0 (A : E →L[ℝ] Space) (p) (v : Fin 3 → E) (hv : ∀ k, A (v k) = ek k) (h : Test ψ) {e : ℝ} (he : 0<e) :
    Integrable (fun x => ψ x^2/(‖A x-p‖^2+e)) ∧ ∫ x, ψ x^2/(‖A x-p‖^2+e) ≤ 4*∫ x, ∑ k, D (v k) ψ x^2 := by
  have c : ContDiff ℝ 1 fun x => (‖A x-p‖^2+e)⁻¹ := ((cnsq (by fun_prop)).add contDiff_const).inv fun x => by positivity
  have i : Integrable (fun x => ψ x^2/(‖A x-p‖^2+e)) := Continuous.integrable_of_hasCompactSupport (by exact (h.c.pow 2).mul c.continuous) (by csup h)
  have j : Integrable fun x => ∑ k, D (v k) ψ x^2 := by intg h
  have c2 k : ContDiff ℝ 1 fun x => (A x-p) k := by fun_prop
  refine ⟨i, ?_⟩
  --> ⊢ ∫ (x : E), ψ x ^ 2 / (‖A x - p‖ ^ 2 + e) ≤ 4 * ∫ (x : E), ∑ k, D (v k) ψ x ^ 2
  rw [← sub_nonneg, ← integral_const_mul, ← integral_sub (j.const_mul _) i]
  --> ⊢ 0 ≤ ∫ (a : E), 4 * ∑ k, D (v k) ψ a ^ 2 - ψ a ^ 2 / (‖A a - p‖ ^ 2 + e)
  refine (Pos.all fun k => pos3 (c.mul (c2 k)) h h (v k) (-2)).le ((j.const_mul _).sub i) (.of_forall fun x => ?_)
  --> x : E
  --> ⊢ ∑ i, -2 * (D (v i) (fun x => (‖A x - p‖ ^ 2 + e)⁻¹ * (A x - p).ofLp i) x * ψ x * ψ x + (‖A x - p‖ ^ 2 + e)⁻¹ * (A x - p).ofLp i * D (v i) ψ x * ψ x + (‖A x - p‖ ^ 2 + e)⁻¹ * (A x - p).ofLp i * ψ x * D (v i) ψ x) ≤ 4 * ∑ k, D (v k) ψ x ^ 2 - ψ x ^ 2 / (‖A x - p‖ ^ 2 + e)
  have q : 0 < ‖A x-p‖^2+e := by positivity
  have d v := D_rad (v:=v) (x:=x) A p (((hasDerivAt_id' _).add_const e).fun_inv q.ne')
  --> d : ∀ (v : E), D v (fun x => (‖A x - p‖ ^ 2 + e)⁻¹) x = 2 * (-1 / (‖A x - p‖ ^ 2 + e) ^ 2) * inner ℝ (A x - p) (A v)
  simp only [D_mul (df1 c) (df1 (c2 _)), d, D_co, hv, iek]
  --> ⊢ ∑ x_1, -2 * ((2 * (-1 / (‖A x - p‖ ^ 2 + e) ^ 2) * (A x - p).ofLp x_1 * (A x - p).ofLp x_1 + (‖A x - p‖ ^ 2 + e)⁻¹ * (ek x_1).ofLp x_1) * ψ x * ψ x + (‖A x - p‖ ^ 2 + e)⁻¹ * (A x - p).ofLp x_1 * D (v x_1) ψ x * ψ x + (‖A x - p‖ ^ 2 + e)⁻¹ * (A x - p).ofLp x_1 * ψ x * D (v x_1) ψ x) ≤ …
  have n := nsq (A x-p)
  --> n : ‖A x - p‖ ^ 2 = ∑ k, (A x - p).ofLp k ^ 2
  generalize A x-p = y at n q ⊢
  --> y : Space;  n : ‖y‖ ^ 2 = ∑ k, y.ofLp k ^ 2;  q : 0 < ‖y‖ ^ 2 + e
  --> ⊢ ∑ x_1, -2 * ((2 * (-1 / (‖y‖ ^ 2 + e) ^ 2) * y.ofLp x_1 * y.ofLp x_1 + (‖y‖ ^ 2 + e)⁻¹ * (ek x_1).ofLp x_1) * ψ x * ψ x + (‖y‖ ^ 2 + e)⁻¹ * y.ofLp x_1 * D (v x_1) ψ x * ψ x + (‖y‖ ^ 2 + e)⁻¹ * y.ofLp x_1 * ψ x * D (v x_1) ψ x) ≤ 4 * ∑ k, D (v k) ψ x ^ 2 - ψ x ^ 2 / (‖y‖ ^ 2 + e)
  have r := mul_inv_cancel₀ q.ne'
  --> r : (‖y‖ ^ 2 + e) * (‖y‖ ^ 2 + e)⁻¹ = 1
  simp only [div_eq_mul_inv, ← inv_pow]
  --> ⊢ ∑ x_1, -2 * ((2 * (-1 * (‖y‖ ^ 2 + e)⁻¹ ^ 2) * y.ofLp x_1 * y.ofLp x_1 + (‖y‖ ^ 2 + e)⁻¹ * (ek x_1).ofLp x_1) * ψ x * ψ x + … + …) ≤ 4 * ∑ k, D (v k) ψ x ^ 2 - ψ x ^ 2 * (‖y‖ ^ 2 + e)⁻¹
  generalize (‖y‖^2+e)⁻¹ = t at r ⊢
  --> t : ℝ;  r : (‖y‖ ^ 2 + e) * t = 1
  --> ⊢ ∑ x_1, -2 * ((2 * (-1 * t ^ 2) * y.ofLp x_1 * y.ofLp x_1 + t * (ek x_1).ofLp x_1) * ψ x * ψ x + t * y.ofLp x_1 * D (v x_1) ψ x * ψ x + t * y.ofLp x_1 * ψ x * D (v x_1) ψ x) ≤ 4 * ∑ k, D (v k) ψ x ^ 2 - ψ x ^ 2 * t
  rw [n] at r
  --> r : (∑ k, y.ofLp k ^ 2 + e) * t = 1
  have s : 0 ≤ ∑ k, (2*D (v k) ψ x+t*y k*ψ x)^2+5*e*(t*ψ x)^2 := by positivity
  simp only [Fin.sum_univ_three, show ∀ k, ek k k = 1 by simp [ek]] at r s ⊢
  --> r : (y.ofLp 0 ^ 2 + y.ofLp 1 ^ 2 + y.ofLp 2 ^ 2 + e) * t = 1
  --> s : 0 ≤ (2 * D (v 0) ψ x + t * y.ofLp 0 * ψ x) ^ 2 + (2 * D (v 1) ψ x + t * y.ofLp 1 * ψ x) ^ 2 + (2 * D (v 2) ψ x + t * y.ofLp 2 * ψ x) ^ 2 + 5 * e * (t * ψ x) ^ 2
  --> ⊢ (long)
  linear_combination s+5*t*ψ x^2*r
lemma hardy (A : E →L[ℝ] Space) (p) (v : Fin 3 → E) (hv : ∀ k, A (v k) = ek k) (h : Test ψ) :
    Integrable (fun x => ψ x^2/‖A x-p‖^2) ∧ ∫ x, ψ x^2/‖A x-p‖^2 ≤ 4*∫ x, ∑ k, D (v k) ψ x^2 := by
  have H (n:ℕ) := hardy0 A p v hv h (e:=1/(n+1)) (by positivity)
  --> H : ∀ (n : ℕ), Integrable (fun x => ψ x ^ 2 / (‖A x - p‖ ^ 2 + 1 / (↑n + 1))) volume ∧ ∫ (x : E), ψ x ^ 2 / (‖A x - p‖ ^ 2 + 1 / (↑n + 1)) ≤ 4 * ∫ (x : E), ∑ k, D (v k) ψ x ^ 2
  have := h.c
  --> this : Continuous[PseudoMetricSpace.toUniformSpace.toTopologicalSpace, _] ψ
  have m : AEStronglyMeasurable (fun x => ψ x^2/‖A x-p‖^2) := Measurable.aestronglyMeasurable (by fun_prop)
  have z : 0 ≤ᵐ[volume] fun x => ψ x^2/‖A x-p‖^2 := .of_forall fun x => by dsimp; /-> x : E  ⊢ 0 ≤ ψ x ^ 2 / ‖A x - p‖ ^ 2 -/ positivity
  have L : ∫⁻ x, .ofReal (ψ x^2/‖A x-p‖^2) ≤ .ofReal (4*∫ x, ∑ k, D (v k) ψ x^2) := by
    refine le_trans (le_of_eq (lintegral_congr_ae ?_)) ((lintegral_liminf_le' (u:=atTop) fun n => (H n).1.aemeasurable.ennreal_ofReal).trans ?_)
    --> ⊢ (fun x => …) =ᵐ[volume] fun a => liminf (fun i => ENNReal.ofReal (ψ a ^ 2 / (‖A a - p‖ ^ 2 + 1 / (↑i + 1)))) atTop
    · filter_upwards [ae_ne A p (ne0 (hv 0))] with x hx
      --> x : E;  hx : A x - p ≠ 0
      --> ⊢ … = liminf (fun i => ENNReal.ofReal (ψ x ^ 2 / (‖A x - p‖ ^ 2 + 1 / (↑i + 1)))) atTop
      refine (Tendsto.liminf_eq (ENNReal.tendsto_ofReal (tendsto_const_nhds.div ?_ (by positivity)))).symm
      --> ⊢ Tendsto (fun i => ‖A x - p‖ ^ 2 + 1 / (↑i + 1)) atTop (𝓝 (‖A x - p‖ ^ 2))
      simpa using (tendsto_one_div_add_atTop_nhds_zero_nat (𝕜:=ℝ)).const_add (‖A x-p‖^2)
    --> ⊢ liminf (fun i => ∫⁻ (a : E), ENNReal.ofReal (ψ a ^ 2 / (‖A a - p‖ ^ 2 + 1 / (↑i + 1)))) atTop ≤ …
    · refine liminf_le_of_frequently_le' (.of_forall fun n => ?_)
      --> n : ℕ  ⊢ ∫⁻ (a : E), ENNReal.ofReal (ψ a ^ 2 / (‖A a - p‖ ^ 2 + 1 / (↑n + 1))) ≤ …
      rw [← ofReal_integral_eq_lintegral_ofReal (H n).1 (.of_forall fun x => by dsimp; /-> x : E  ⊢ 0 ≤ ψ x ^ 2 / (‖A x - p‖ ^ 2 + 1 / (↑n + 1)) -/ positivity)]
      --> ⊢ ENNReal.ofReal (∫ (x : E), ψ x ^ 2 / (‖A x - p‖ ^ 2 + 1 / (↑n + 1))) ≤ …
      exact ENNReal.ofReal_le_ofReal (H n).2
  refine ⟨⟨m, (hasFiniteIntegral_iff_ofReal z).2 (L.trans_lt ENNReal.ofReal_lt_top)⟩, ?_⟩
  --> ⊢ ∫ (x : E), ψ x ^ 2 / ‖A x - p‖ ^ 2 ≤ 4 * ∫ (x : E), ∑ k, D (v k) ψ x ^ 2
  rw [integral_eq_lintegral_of_nonneg_ae z m]
  --> ⊢ (∫⁻ (a : E), ENNReal.ofReal (ψ a ^ 2 / ‖A a - p‖ ^ 2)).toReal ≤ 4 * ∫ (x : E), ∑ k, D (v k) ψ x ^ 2
  exact ENNReal.toReal_le_of_le_ofReal (by positivity) L
lemma limul {V : E → ℝ} (h : LocallyIntegrable V) (c : Continuous f) (k : HasCompactSupport f) : Integrable fun x => V x*f x := h.integrable_smul_right_of_hasCompactSupport c k
lemma li_of {V : E → ℝ} (h : ∀ ψ, Test ψ → Integrable fun x => V x*ψ x^2) : LocallyIntegrable V := by
  intro x
  --> x : E  ⊢ IntegrableAtFilter V (𝓝 x) volume
  let b : ContDiffBump x := ⟨1,2,by norm_num,by norm_num⟩
  refine ⟨_, Metric.closedBall_mem_nhds x one_pos, (h b ⟨b.contDiff,b.hasCompactSupport⟩).integrableOn.congr_fun (fun y hy => ?_) measurableSet_closedBall⟩
  --> y : E;  hy : y ∈ Metric.closedBall x 1  ⊢ (fun x_1 => V x_1 * ↑b x_1 ^ 2) y = V y
  simp [b.one_of_mem_closedBall hy]
structure WD (v : E) (V W : E → ℝ) : Prop where
  a : LocallyIntegrable V
  b : LocallyIntegrable W
  c : ∀ f, ContDiff ℝ 1 f → HasCompactSupport f → ∫ x, (V x*D v f x+W x*f x) = 0
variable {V W V' W' : E → ℝ}
lemma WD.i (h : WD v V W) (c : ContDiff ℝ 1 f) (k : HasCompactSupport f) : Integrable fun x => V x*D v f x+W x*f x :=
  (limul h.a (cD c v) (k.fderiv_apply ℝ v)).add (limul h.b c.continuous k)
lemma WD.const (c : ℝ) : WD v (fun _ => c) (fun _ => 0) := ⟨locallyIntegrable_const _, locallyIntegrable_const _, fun f a b => by simp [integral_const_mul, (intD a b v).2]⟩
lemma WD.add (h : WD v V W) (k : WD v V' W') : WD v (fun x => V x+V' x) (fun x => W x+W' x) := by
  refine ⟨h.a.add k.a, h.b.add k.b, fun f a b => ?_⟩
  --> f : E → ℝ;  a : ContDiff ℝ 1 f;  b : HasCompactSupport f
  --> ⊢ ∫ (x : E), (V x + V' x) * D v f x + (W x + W' x) * f x = 0
  have := integral_add (h.i a b) (k.i a b)
  --> this : ∫ (a : E), V a * D v f a + W a * f a + (V' a * D v f a + W' a * f a) = (∫ (a : E), V a * D v f a + W a * f a) + ∫ (a : E), V' a * D v f a + W' a * f a
  rw [h.c f a b, k.c f a b, add_zero] at this
  --> this : ∫ (a : E), V a * D v f a + W a * f a + (V' a * D v f a + W' a * f a) = 0
  rw [← this]; congr 1; ext; /-> ⊢ (V x✝ + V' x✝) * D v f x✝ + (W x✝ + W' x✝) * f x✝ = V x✝ * D v f x✝ + W x✝ * f x✝ + (V' x✝ * D v f x✝ + W' x✝ * f x✝) -/ ring
lemma WD.mul (h : WD v V W) (c : ℝ) : WD v (fun x => c*V x) (fun x => c*W x) :=
  ⟨h.a.smul c, h.b.smul c, fun f a b => by simp only [mul_assoc, ← mul_add, integral_const_mul, h.c f a b, mul_zero]⟩
lemma WD.eq (h : WD v V W) (a : ∀ x, V x = V' x) (b : ∀ x, W x = W' x) : WD v V' W' := funext a ▸ funext b ▸ h
lemma WD.sum {ι} (s : Finset ι) {V W : ι → E → ℝ} (h : ∀ i ∈ s, WD v (V i) (W i)) : WD v (fun x => ∑ i ∈ s, V i x) (fun x => ∑ i ∈ s, W i x) := by
  induction s using Finset.cons_induction with
  --> h : ∀ i ∈ ∅, WD v (V i) (W i)  ⊢ WD v (fun x => ∑ i ∈ ∅, V i x) fun x => ∑ i ∈ ∅, W i x
  | empty => exact WD.const 0
  --> a : ι;  h✝ : a ∉ s
  --> ih : (∀ i ∈ s, WD v (V i) (W i)) → WD v (fun x => ∑ i ∈ s, V i x) fun x => ∑ i ∈ s, W i x
  --> h : ∀ i ∈ Finset.cons a s h✝, WD v (V i) (W i)
  --> ⊢ WD v (fun x => ∑ i ∈ Finset.cons a s h✝, V i x) fun x => ∑ i ∈ Finset.cons a s h✝, W i x
  | cons a s _ ih => simp only [Finset.sum_cons]; /-> ⊢ WD v (fun x => V a x + ∑ i ∈ s, V i x) fun x => W a x + ∑ i ∈ s, W i x -/ exact (h a (by simp)).add (ih fun i hi => h i (by simp [hi]))
lemma WD.pos (w : WD v V W) (hf : ContDiff ℝ 1 f) (h : Test ψ) : Pos fun x => V x*(D v f x*ψ x^2+2*f x*ψ x*D v ψ x)+W x*f x*ψ x^2 := by
  have a := (hf.mul h.c1).mul h.c1
  --> a : ContDiff ℝ 1 fun x => f x * ψ x * ψ x
  refine Pos.eq ⟨w.i a h.k.mul_left, (w.c _ a h.k.mul_left).ge⟩ fun x => ?_
  --> x : E  ⊢ V x * D v (fun x => f x * ψ x * ψ x) x + W x * (f x * ψ x * ψ x) = …
  rw [D_mul (df1 (hf.mul h.c1)) h.df, D_mul (df1 hf) h.df]; /-> ⊢ V x * ((D v f x * ψ x + f x * D v ψ x) * ψ x + f x * ψ x * D v ψ x) + W x * (f x * ψ x * ψ x) = … -/ ring
lemma WD.coul (A : E →L[ℝ] Space) (p) (v : Fin 3 → E) (hv : ∀ k, A (v k) = ek k) (u) : WD u (fun x => 1/‖A x-p‖) (fun x => -inner ℝ (A x-p) (A u)/‖A x-p‖^3) := by
  have l : LocallyIntegrable fun x => 1/‖A x-p‖^2 := li_of fun ψ h => (hardy A p v hv h).1.congr (.of_forall fun x => by ring)
  have ae := ae_ne A p (ne0 (hv 0))
  --> ae : ∀ᵐ (x : E), A x - p ≠ 0
  have a : LocallyIntegrable fun x => 1/‖A x-p‖ := by
    refine (l.add (locallyIntegrable_const 1)).mono (Measurable.aestronglyMeasurable (by fun_prop)) (.of_forall fun x => ?_)
    --> x : E  ⊢ ‖1 / ‖A x - p‖‖ ≤ ‖((fun x => 1 / ‖A x - p‖ ^ 2) + fun x => 1) x‖
    refine abs_le_abs_of_nonneg (by positivity) ?_
    --> ⊢ 1 / ‖A x - p‖ ≤ ((fun x => 1 / ‖A x - p‖ ^ 2) + fun x => 1) x
    simp only [Pi.add_apply, ← one_div_pow]; /-> ⊢ 1 / ‖A x - p‖ ≤ (1 / ‖A x - p‖) ^ 2 + 1 -/ nlinarith [sq_nonneg (1/‖A x-p‖-1/2)]
  have b : LocallyIntegrable fun x => -inner ℝ (A x-p) (A u)/‖A x-p‖^3 := by
    refine (l.smul ‖A u‖).mono (Measurable.aestronglyMeasurable (by fun_prop)) (ae.mono fun x hx => ?_)
    --> x : E;  hx : A x - p ≠ 0
    --> ⊢ ‖-inner ℝ (A x - p) (A u) / ‖A x - p‖ ^ 3‖ ≤ ‖(‖A u‖ • fun x => 1 / ‖A x - p‖ ^ 2) x‖
    simp only [norm_div, norm_neg, norm_pow, norm_norm, Pi.smul_apply, norm_smul, norm_one]
    --> ⊢ ‖inner ℝ (A x - p) (A u)‖ / ‖A x - p‖ ^ 3 ≤ ‖A u‖ * (1 / ‖A x - p‖ ^ 2)
    grw [norm_inner_le_norm]; apply le_of_eq; /-> ⊢ ‖A x - p‖ * ‖A u‖ / ‖A x - p‖ ^ 3 = ‖A u‖ * (1 / ‖A x - p‖ ^ 2) -/ field_simp
  refine ⟨a,b,fun f c k => ?_⟩
  --> f : E → ℝ;  c : ContDiff ℝ 1 f;  k : HasCompactSupport f
  --> ⊢ ∫ (x : E), 1 / ‖A x - p‖ * D u f x + -inner ℝ (A x - p) (A u) / ‖A x - p‖ ^ 3 * f x = 0
  let d (n:ℕ) x := √(‖A x-p‖^2+1/(n+1))
  have H n : Integrable (fun x => 1/d n x*D u f x+ -inner ℝ (A x-p) (A u)/d n x^3*f x) ∧ ∫ x, (1/d n x*D u f x+ -inner ℝ (A x-p) (A u)/d n x^3*f x) = 0 := by
    have e : ContDiff ℝ 1 fun x => (d n x)⁻¹ := (((cnsq (by fun_prop)).add contDiff_const).sqrt fun x => by positivity).inv fun x => by positivity
    have : D u (fun x => (d n x)⁻¹*f x) = fun x => 1/d n x*D u f x+ -inner ℝ (A x-p) (A u)/d n x^3*f x := by
      ext x
      --> x : E
      --> ⊢ D u (fun x => (d n x)⁻¹ * f x) x = 1 / d n x * D u f x + -inner ℝ (A x - p) (A u) / d n x ^ 3 * f x
      rw [D_mul (df1 e) (df1 c), D_rad (v:=u) (x:=x) A p ((((hasDerivAt_id' _).add_const (1/(n+1:ℝ))).sqrt (by positivity)).fun_inv (by positivity))]
      --> ⊢ 2 * (-(1 / (2 * √(‖A x - p‖ ^ 2 + 1 / (↑n + 1)))) / √(‖A x - p‖ ^ 2 + 1 / (↑n + 1)) ^ 2) * inner ℝ (A x - p) (A u) * f x + (d n x)⁻¹ * D u f x = …
      simp only [d]; /-> ⊢ … + (√(‖A x - p‖ ^ 2 + 1 / (↑n + 1)))⁻¹ * D u f x = 1 / √(‖A x - p‖ ^ 2 + 1 / (↑n + 1)) * D u f x + -inner ℝ (A x - p) (A u) / √(‖A x - p‖ ^ 2 + 1 / (↑n + 1)) ^ 3 * f x -/ ring
    simpa only [this] using intD (e.mul c) k.mul_left u
  have := tendsto_integral_of_dominated_convergence (f:=fun x => 1/‖A x-p‖*D u f x+ -inner ℝ (A x-p) (A u)/‖A x-p‖^3*f x) _ (fun n => (H n).1.1) ((limul a (cD c u) (k.fderiv_apply ℝ u)).norm.add (limul b c.continuous k).norm) (fun n => ae.mono fun x hx => ?_) (ae.mono fun x hx => ?_)
  --> this : Tendsto (fun n => ∫ (a : E), 1 / d n a * D u f a + -inner ℝ (A a - p) (A u) / d n a ^ 3 * f a) atTop (𝓝 (∫ (a : E), 1 / ‖A a - p‖ * D u f a + -inner ℝ (A a - p) (A u) / ‖A a - p‖ ^ 3 * f a))
  · simp only [fun n => (H n).2] at this
    --> this : Tendsto (fun n => 0) atTop …
    exact tendsto_nhds_unique this tendsto_const_nhds
  --> n : ℕ;  x : E;  hx : A x - p ≠ 0
  --> ⊢ ‖1 / d n x * D u f x + -inner ℝ (A x - p) (A u) / d n x ^ 3 * f x‖ ≤ ((fun a => ‖1 / ‖A a - p‖ * D u f a‖) + fun a => ‖-inner ℝ (A a - p) (A u) / ‖A a - p‖ ^ 3 * f a‖) x
  · have : ‖A x-p‖ ≤ ‖d n x‖ := (Real.le_sqrt_of_sq_le (le_add_of_nonneg_right (by positivity))).trans (le_abs_self _)
    refine (norm_add_le _ _).trans ?_
    --> ⊢ ‖1 / d n x * D u f x‖ + ‖…‖ ≤ …
    simp only [Pi.add_apply, norm_mul, norm_div, norm_pow, norm_norm]; /-> ⊢ ‖1‖ / ‖d n x‖ * ‖D u f x‖ + ‖-inner ℝ (A x - p) (A u)‖ / ‖d n x‖ ^ 3 * ‖f x‖ ≤ ‖1‖ / ‖A x - p‖ * ‖D u f x‖ + ‖-inner ℝ (A x - p) (A u)‖ / ‖A x - p‖ ^ 3 * ‖f x‖ -/ gcongr
  --> x : E;  hx : A x - p ≠ 0
  --> ⊢ Tendsto (fun n => 1 / d n x * D u f x + -inner ℝ (A x - p) (A u) / d n x ^ 3 * f x) atTop (𝓝 (1 / ‖A x - p‖ * D u f x + …))
  · have : Tendsto (d · x) atTop (𝓝 ‖A x-p‖) := by
      have := ((tendsto_one_div_add_atTop_nhds_zero_nat (𝕜:=ℝ)).const_add (‖A x-p‖^2)).sqrt
      --> this : Tendsto (fun x_1 => √(‖A x - p‖ ^ 2 + 1 / (↑x_1 + 1))) atTop (𝓝 √(‖A x - p‖ ^ 2 + 0))
      rwa [add_zero, Real.sqrt_sq (norm_nonneg _)] at this
    exact ((tendsto_const_nhds.div this (by positivity)).mul_const _).add ((tendsto_const_nhds.div (this.pow 3) (by positivity)).mul_const _)
end
end S
end
noncomputable section
namespace S
open MeasureTheory Filter Topology
abbrev X (N : ℕ) := Fin N → Space
variable {N : ℕ} {f g ψ V W : X N → ℝ}
instance haarX : (volume : Measure (X N)).IsAddHaarMeasure := Measure.pi.isAddHaarMeasure _
def ee (i : Fin N) (k : Fin 3) : X N := Pi.single i (ek k)
def TT (f : X N → ℝ) := ∫ x, ∑ i, ∑ k, D (ee i k) f x^2
def Lap (f : X N → ℝ) (x) := ∑ i, ∑ k, D (ee i k) (D (ee i k) f) x
lemma TT0 (f : X N → ℝ) : 0 ≤ TT f := by unfold TT; /-> ⊢ 0 ≤ ∫ (x : X N), ∑ i, ∑ k, D (ee i k) f x ^ 2 -/ positivity
lemma Test.l2 (h : Test f) : MemLp f 2 := h.c.memLp_of_hasCompactSupport h.k
lemma Test.lap (h : Test f) : MemLp (Lap f) 2 := by
  unfold Lap; /-> ⊢ MemLp (fun x => ∑ i, ∑ k, D (ee i k) (D (ee i k) f) x) 2 volume -/ exact Continuous.memLp_of_hasCompactSupport (by cont h) (by csup h)
def Kato (V : X N → ℝ) : Prop := Measurable V ∧ ∃ C ≥ 0, ∀ f, Test f → Integrable (fun x => (V x*f x)^2) ∧ ∫ x, (V x*f x)^2 ≤ C*(TT f+∫ x, f x^2)
lemma Kato.l2 (k : Kato V) (h : Test f) : MemLp (fun x => V x*f x) 2 := by
  obtain ⟨m,C,_,H⟩ := k
  --> m : Measurable V;  C : ℝ;  left✝ : C ≥ 0
  --> H : ∀ (f : X N → ℝ), Test f → Integrable (fun x => (V x * f x) ^ 2) volume ∧ ∫ (x : X N), (V x * f x) ^ 2 ≤ C * (TT f + ∫ (x : X N), f x ^ 2)
  exact (memLp_two_iff_integrable_sq (m.mul h.c.measurable).aestronglyMeasurable).2 (H f h).1
lemma Kato.const (c : ℝ) : Kato fun _ : X N => c := ⟨measurable_const, c^2, sq_nonneg _, fun f h => ⟨by intg h, by simp only [mul_pow, integral_const_mul]; /-> ⊢ c ^ 2 * ∫ (a : X N), f a ^ 2 ≤ c ^ 2 * (TT f + ∫ (x : X N), f x ^ 2) -/ nlinarith [TT0 f, sq_nonneg c]⟩⟩
lemma Kato.dom (a : Kato V) (b : Kato W) (m : Measurable g) (c : ℝ) (h : ∀ x, g x^2 ≤ c^2*(V x^2+W x^2)) : Kato g := by
  obtain ⟨_,A,A0,a⟩ := a; obtain ⟨_,B,B0,b⟩ := b
  --> left✝¹ : Measurable V;  A : ℝ;  A0 : A ≥ 0
  --> a : ∀ (f : X N → ℝ), Test f → Integrable (fun x => (V x * f x) ^ 2) volume ∧ ∫ (x : X N), (V x * f x) ^ 2 ≤ A * (TT f + ∫ (x : X N), f x ^ 2)
  --> left✝ : Measurable W;  B : ℝ;  B0 : B ≥ 0
  --> b : ∀ (f : X N → ℝ), Test f → Integrable (fun x => (W x * f x) ^ 2) volume ∧ ∫ (x : X N), (W x * f x) ^ 2 ≤ B * (TT f + ∫ (x : X N), f x ^ 2)
  refine ⟨m, c^2*(A+B), by positivity, fun f t => ?_⟩
  --> f : X N → ℝ;  t : Test f
  --> ⊢ Integrable (fun x => (g x * f x) ^ 2) volume ∧ ∫ (x : X N), (g x * f x) ^ 2 ≤ c ^ 2 * (A + B) * (TT f + ∫ (x : X N), f x ^ 2)
  have i := ((a f t).1.fun_add (b f t).1).const_mul (c^2)
  --> i : Integrable (fun x => c ^ 2 * ((V x * f x) ^ 2 + (W x * f x) ^ 2)) volume
  have l x : (g x*f x)^2 ≤ c^2*((V x*f x)^2+(W x*f x)^2) := by linear_combination f x^2*h x
  have j : Integrable fun x => (g x*f x)^2 := i.mono' ((m.mul t.c.measurable).pow_const 2).aestronglyMeasurable (.of_forall fun x => by rw [Real.norm_of_nonneg (sq_nonneg _)]; /-> x : X N  ⊢ (g x * f x) ^ 2 ≤ c ^ 2 * ((V x * f x) ^ 2 + (W x * f x) ^ 2) -/ exact l x)
  refine ⟨j, (integral_mono j i l).trans ?_⟩
  --> ⊢ ∫ (x : X N), c ^ 2 * ((V x * f x) ^ 2 + (W x * f x) ^ 2) ≤ c ^ 2 * (A + B) * (TT f + ∫ (x : X N), f x ^ 2)
  rw [integral_const_mul, integral_add (a f t).1 (b f t).1]
  --> ⊢ c ^ 2 * (∫ (a : X N), (V a * f a) ^ 2 ∂volume + ∫ (a : X N), (W a * f a) ^ 2 ∂volume) ≤ …
  linear_combination c^2*((a f t).2+(b f t).2)
lemma Kato.add (a : Kato V) (b : Kato W) : Kato fun x => V x+W x := a.dom b (by exact a.1.add b.1) 2 fun x => by nlinarith [sq_nonneg (V x-W x), sq_nonneg (V x+W x)]
lemma Kato.mul (a : Kato V) (c : ℝ) : Kato fun x => c*V x := a.dom (.const 0) (a.1.const_mul c) c fun x => by simp [mul_pow]
lemma Kato.eq (a : Kato V) (h : ∀ x, V x = W x) : Kato W := funext h ▸ a
lemma Kato.sum {ι} (s : Finset ι) {V : ι → X N → ℝ} (h : ∀ i, Kato (V i)) : Kato (fun x => ∑ i ∈ s, V i x) := by
  induction s using Finset.cons_induction with
  --> ⊢ Kato fun x => ∑ i ∈ ∅, V i x
  | empty => exact Kato.const 0
  --> a : ι;  h✝ : a ∉ s;  ih : Kato fun x => ∑ i ∈ s, V i x
  --> ⊢ Kato fun x => ∑ i ∈ Finset.cons a s h✝, V i x
  | cons a s _ ih => simp only [Finset.sum_cons]; /-> ⊢ Kato fun x => V a x + ∑ i ∈ s, V i x -/ exact (h a).add ih
lemma Kato.coul (A : X N →L[ℝ] Space) (p) (i) (hv : ∀ k, A (ee i k) = ek k) : Kato fun x => 1/‖A x-p‖ := by
  refine ⟨by fun_prop, 4, by norm_num, fun f h => ?_⟩
  --> f : X N → ℝ;  h : Test f
  --> ⊢ Integrable (fun x => ((fun x => 1 / ‖A x - p‖) x * f x) ^ 2) volume ∧ ∫ (x : X N), ((fun x => 1 / ‖A x - p‖) x * f x) ^ 2 ≤ 4 * (TT f + ∫ (x : X N), f x ^ 2)
  simp only [one_div_mul_eq_div, div_pow]
  --> ⊢ Integrable (fun x => f x ^ 2 / ‖A x - p‖ ^ 2) volume ∧ ∫ (x : X N), f x ^ 2 / ‖A x - p‖ ^ 2 ≤ 4 * (TT f + ∫ (x : X N), f x ^ 2)
  obtain ⟨a,b⟩ := hardy A p _ hv h
  --> a : Integrable (fun x => f x ^ 2 / ‖A x - p‖ ^ 2) volume
  --> b : ∫ (x : X N), f x ^ 2 / ‖A x - p‖ ^ 2 ≤ 4 * ∫ (x : X N), ∑ k, D (ee i k) f x ^ 2
  refine ⟨a, b.trans (mul_le_mul_of_nonneg_left (le_add_of_le_of_nonneg ?_ (by positivity)) (by norm_num))⟩
  --> ⊢ ∫ (x : X N), ∑ k, D (ee i k) f x ^ 2 ≤ TT f
  exact integral_mono (by intg h) (by intg h) fun x => Finset.single_le_sum (f:=fun i => ∑ k, D (ee i k) f x^2) (fun _ _ => by positivity) (Finset.mem_univ i)
lemma Kato.i (k : Kato V) (h : Test f) : Integrable fun x => V x*f x^2 := ((k.l2 h).integrable_mul h.l2).congr (.of_forall fun x => by simp; /-> ⊢ V x * f x * f x = V x * f x ^ 2 -/ ring)
def TS (N) : Submodule ℝ (X N → ℝ) where
  carrier := {f | Test f}
  add_mem' a b := ⟨a.s.add b.s, a.k.add b.k⟩
  zero_mem' := ⟨contDiff_const, .zero⟩
  smul_mem' c _ a := ⟨a.s.const_smul c, a.k.mul_left⟩
lemma tt (f : TS N) : Test f.1 := f.2
abbrev L2 (N) := Lp ℝ 2 (volume : Measure (X N))
def mkL (F : TS N → X N → ℝ) (h : ∀ f, MemLp (F f) 2) (a : ∀ f g, F (f+g) = F f+F g) (b : ∀ (c:ℝ) f, F (c•f) = c•F f) : TS N →ₗ[ℝ] L2 N where
  toFun f := (h f).toLp
  map_add' f g := by simp only [a]; /-> ⊢ MemLp.toLp (F f + F g) ⋯ = MemLp.toLp (F f) ⋯ + MemLp.toLp (F g) ⋯ -/ rfl
  map_smul' c f := by simp only [b]; /-> ⊢ MemLp.toLp (c • F f) ⋯ = (RingHom.id ℝ) c • MemLp.toLp (F f) ⋯ -/ rfl
def J : TS N →ₗ[ℝ] L2 N := mkL (·.1) (fun f => (tt f).l2) (fun _ _ => rfl) (fun _ _ => rfl)
def LL : TS N →ₗ[ℝ] L2 N := mkL (Lap ·.1) (fun f => (tt f).lap)
  (fun f g => by ext x; /-> x : X N  ⊢ Lap (↑(f + g)) x = (Lap ↑f + Lap ↑g) x -/ simp [Lap, D_add (tt f).df (tt g).df, D_add ((tt f).d _).df ((tt g).d _).df, Finset.sum_add_distrib])
  (fun c f => by ext x; /-> x : X N  ⊢ Lap (↑(c • f)) x = (c • Lap ↑f) x -/ simp [Lap, D_smul, Finset.mul_sum])
def MV (k : Kato V) : TS N →ₗ[ℝ] L2 N := mkL (fun f x => V x*f.1 x) (fun f => k.l2 (tt f)) (fun _ _ => by ext; simp; ring) (fun _ _ => by ext; simp; /-> x✝ : X N  ⊢ V x✝ * (x✝² * ↑x✝¹ x✝) = x✝² * (V x✝ * ↑x✝¹ x✝) -/ ring)
lemma Jae (f : TS N) : J f =ᵐ[volume] f.1 := (tt f).l2.coeFn_toLp
lemma Lae (f : TS N) : LL f =ᵐ[volume] Lap f.1 := (tt f).lap.coeFn_toLp
lemma Vae (k : Kato V) (f : TS N) : MV k f =ᵐ[volume] fun x => V x*f.1 x := (k.l2 (tt f)).coeFn_toLp
lemma inn {a b : L2 N} (h : a =ᵐ[volume] f) (k : b =ᵐ[volume] g) : inner ℝ a b = ∫ x, f x*g x := by
  rw [L2.inner_def]; apply integral_congr_ae; filter_upwards [h,k] with x h k; /-> x : X N;  h : ↑↑a x = f x;  k : ↑↑b x = g x  ⊢ inner ℝ (↑↑a x) (↑↑b x) = f x * g x -/ simp [h,k,mul_comm]
lemma nrm {a : L2 N} (h : a =ᵐ[volume] f) : ‖a‖^2 = ∫ x, f x^2 := by
  rw [← real_inner_self_eq_norm_sq, inn h h]; /-> ⊢ ∫ (x : X N), f x * f x = ∫ (x : X N), f x ^ 2 -/ simp only [sq]
lemma lae {a b : L2 N} (h : a =ᵐ[volume] f) (k : b =ᵐ[volume] g) (c : ℝ) : ⇑(a+c•b) =ᵐ[volume] fun x => f x+c*g x := by
  filter_upwards [h,k,Lp.coeFn_add a (c•b),Lp.coeFn_smul c b] with x h k l m
  --> x : X N;  h : ↑↑a x = f x;  k : ↑↑b x = g x;  l : ↑↑(a + c • b) x = (↑↑a + ↑↑(c • b)) x
  --> m : ↑↑(c • b) x = (c • ↑↑b) x  ⊢ ↑↑(a + c • b) x = f x + c * g x
  rw [l, Pi.add_apply, m]; /-> ⊢ ↑↑a x + (c • ↑↑b) x = f x + c * g x -/ simp [h,k]
lemma LJ (f g : TS N) : inner ℝ (LL f) (J g) = -∫ x, ∑ i, ∑ k, D (ee i k) f.1 x*D (ee i k) g.1 x := by
  have := (tt g).c; have := fun v => ((tt g).d v).c
  --> this✝ : Continuous ↑g;  this : ∀ (v : X N), Continuous (D v ↑g)
  rw [inn (Lae f) (Jae g), eq_neg_iff_add_eq_zero]; unfold Lap
  --> ⊢ (∫ (x : X N), (∑ i, ∑ k, D (ee i k) (D (ee i k) ↑f) x) * ↑g x) + … = 0
  rw [← integral_add (by intg tt f) (by intg tt f)]
  --> ⊢ ∫ (a : X N), (∑ i, ∑ k, D (ee i k) (D (ee i k) ↑f) a) * ↑g a + ∑ i, ∑ k, D (ee i k) (↑f) a * D (ee i k) (↑g) a = 0
  have H v := intD (((tt f).d v).c1.mul (tt g).c1) (tt g).k.mul_left v
  --> H : ∀ (v : X N), Integrable (D v fun x => D v (↑f) x * ↑g x) volume ∧ ∫ (x : X N), D v (fun x => D v (↑f) x * ↑g x) x = 0
  simp only [Finset.sum_mul, ← Finset.sum_add_distrib, ← D_mul ((tt f).d _).df (tt g).df]
  --> ⊢ ∫ (a : X N), ∑ x, ∑ x_1, D (ee x x_1) (fun x_2 => D (ee x x_1) (↑f) x_2 * ↑g x_2) a = 0
  rw [integral_finset_sum _ fun i _ => integrable_finset_sum _ fun k _ => (H _).1]
  --> ⊢ ∑ i, ∫ (a : X N), ∑ i_1, D (ee i i_1) (fun x => D (ee i i_1) (↑f) x * ↑g x) a = 0
  refine Finset.sum_eq_zero fun i _ => ?_
  --> i : Fin N;  x✝ : i ∈ Finset.univ
  rw [integral_finset_sum _ fun k _ => (H _).1]
  --> ⊢ ∑ i_1, ∫ (a : X N), D (ee i i_1) (fun x => D (ee i i_1) (↑f) x * ↑g x) a = 0
  exact Finset.sum_eq_zero fun k _ => (H _).2
lemma LJ' (f : TS N) : inner ℝ (LL f) (J f) = -TT f.1 := by simp only [LJ, TT, sq]
lemma max1 {a b : ℝ → ℝ} {c} (h : ∀ t, HasDerivAt a (b t) t) (k : HasDerivAt b c 0) (m : ∀ t, a t ≤ a 0) : c ≤ 0 := by
  by_contra! p
  have e : deriv a = b := funext fun t => (h t).deriv
  have M : IsLocalMax a 0 := .of_forall m
  have := isLocalMin_of_deriv_deriv_pos (f:=a) (x₀:=0) (by rwa [e,k.deriv]) M.deriv_eq_zero (h 0).continuousAt
  have q : a =ᶠ[𝓝 0] fun _ => a 0 := Filter.Eventually.mono this fun t ht => le_antisymm (m t) ht
  have := q.deriv.deriv_eq
  simp [e,k.deriv] at this; linarith
lemma maxp {c B : ℝ} (hc : 0<c) (d : Differentiable ℝ f) (d2 : ∀ v, Differentiable ℝ (D v f)) (b : ∀ x, f x ≤ B) (l : ∀ x, Lap f x = c*f x) : f 0 ≤ 0 := by
  by_contra! p
  --> p : 0 < f 0  ⊢ False
  obtain ⟨e,e0,he⟩ := exists_pos_mul_lt (mul_pos hc p) (6*N)
  --> e : ℝ;  e0 : 0 < e;  he : 6 * ↑N * e < c * f 0
  let q (x : X N) := ∑ i, ‖x i‖^2
  have ql x : ‖x‖^2 ≤ q x := by
    rw [← Real.le_sqrt (by positivity) (by positivity), pi_norm_le_iff_of_nonneg (by positivity)]
    --> ⊢ ∀ (i : Fin N), ‖x i‖ ≤ √(q x)
    exact fun i => Real.le_sqrt_of_sq_le (Finset.single_le_sum (f:=fun i => ‖x i‖^2) (fun _ _ => by positivity) (Finset.mem_univ i))
  have := d.continuous
  --> this : Continuous f
  have q0 : q 0 = 0 := by simp [q]
  obtain ⟨x,hx⟩ := Continuous.exists_forall_ge' (f:=fun x => f x-e*q x) (by fun_prop) 0 (by
    --> ⊢ ∀ᶠ (x : X N) in cocompact (X N), f x - e * q x ≤ f 0 - e * q 0
    filter_upwards [(((tendsto_pow_atTop two_ne_zero).comp (tendsto_norm_cocompact_atTop (E:=X N))).const_mul_atTop e0).eventually_ge_atTop B] with x hx
    --> x : X N;  hx : B ≤ e * ((fun x => x ^ 2) ∘ norm) x
    dsimp only [Function.comp] at hx; rw [q0]; /-> hx : B ≤ e * ‖x‖ ^ 2  ⊢ f x - e * q x ≤ f 0 - e * 0 -/ nlinarith [b x, ql x])
  --> x : X N;  hx : ∀ (y : X N), f y - e * q y ≤ f x - e * q x
  have H i k : D (ee i k) (D (ee i k) f) x ≤ 2*e := by
    have Q (t:ℝ) : q (x+t•ee i k)-q x = t*(t+2*x i k) := by
      simp only [q, ← Finset.sum_sub_distrib]
      --> ⊢ ∑ x_1, (‖(x + t • ee i k) x_1‖ ^ 2 - ‖x x_1‖ ^ 2) = t * (t + 2 * (x i).ofLp k)
      rw [Finset.sum_eq_single i (fun j _ h => by simp [ee,h]) (by simp)]
      --> ⊢ ‖(x + t • ee i k) i‖ ^ 2 - ‖x i‖ ^ 2 = t * (t + 2 * (x i).ofLp k)
      simp [ee, norm_add_sq_real, inner_smul_right, norm_smul]; simp [ek]; /-> ⊢ ‖x i‖ ^ 2 + 2 * (t * (x i).ofLp k) + t ^ 2 - ‖x i‖ ^ 2 = t * (t + 2 * (x i).ofLp k) -/ ring
    have := max1 (a:=fun t => f (x+t•ee i k)-e*(t*(t+2*x i k))) (b:=fun t => D (ee i k) f (x+t•ee i k)-2*e*(t+x i k)) (fun t => ?_) ((line (d2 _) x _).sub (((hasDerivAt_id' _).add_const _).const_mul _)) (fun t => ?_)
    --> this : D (ee i k) (D (ee i k) f) x - 2 * e * 1 ≤ 0
    · linarith
    --> t : ℝ
    --> ⊢ HasDerivAt (fun t => f (x + t • ee i k) - e * (t * (t + 2 * (x i).ofLp k))) (D (ee i k) f (x + t • ee i k) - 2 * e * (t + (x i).ofLp k)) t
    · refine (((d _).hasFDerivAt.comp_hasDerivAt t (((hasDerivAt_id' t).smul_const (ee i k)).const_add x)).sub (((hasDerivAt_id' t).mul ((hasDerivAt_id' t).add_const (2*x i k))).const_mul e)).congr_deriv ?_
      --> ⊢ (fderiv ℝ f (x + t • ee i k)) (1 • ee i k) - e * (1 * (t + 2 * (x i).ofLp k) + t * 1) = D (ee i k) f (x + t • ee i k) - 2 * e * (t + (x i).ofLp k)
      simp [D]; /-> ⊢ e * (t + 2 * (x i).ofLp k + t) = 2 * e * (t + (x i).ofLp k) -/ ring
    --> t : ℝ
    --> ⊢ f (x + t • ee i k) - e * (t * (t + 2 * (x i).ofLp k)) ≤ f (x + 0 • ee i k) - e * (0 * (0 + 2 * (x i).ofLp k))
    · have := hx (x+t•ee i k); rw [← Q]; simp; /-> this : f (x + t • ee i k) - e * q (x + t • ee i k) ≤ f x - e * q x  ⊢ f (x + t • ee i k) ≤ f x + e * (q (x + t • ee i k) - q x) -/ linarith
  have : Lap f x ≤ ∑ i : Fin N, ∑ k : Fin 3, 2*e := Finset.sum_le_sum fun i _ => Finset.sum_le_sum fun k _ => H i k
  have h0 := hx 0
  --> h0 : f 0 - e * q 0 ≤ f x - e * q x
  have : 0 ≤ e*q x := by positivity
  simp [l,q0] at *
  --> l q0 : True;  hx : ∀ (y : X N), f y ≤ f x - e * q x + e * q y;  this : c * f x ≤ ↑N * (3 * (2 * e))
  --> h0 : f 0 ≤ f x - e * q x
  nlinarith
open Convolution in
lemma orth {c : ℝ} (hc : 0<c) {u : X N → ℝ} (m : MemLp u 2) (h : ∀ f, Test f → ∫ x, u x*Lap f x = c*∫ x, u x*f x) (t : Test g) : ∫ x, u x*g x ≤ 0 := by
  have li := m.locallyIntegrable (by norm_num)
  --> li : LocallyIntegrable u volume
  let C (g : X N → ℝ) := u ⋆[ContinuousLinearMap.mul ℝ ℝ, volume] g
  have Ce g x : C g x = ∫ y, u y*g (x-y) := rfl
  have R {g : X N → ℝ} (t : Test g) x : Test fun y => g (x-y) := ⟨t.s.comp (by fun_prop), t.k.comp_homeomorph (Homeomorph.subLeft x)⟩
  have RD {g : X N → ℝ} (t : Test g) x v : D v (fun y => g (x-y)) = (-1:ℝ) • fun y => D v g (x-y) := by
    ext y; rw [D_aff t.df (fun y => x-y) (by fun_prop) (-v) (fun t => by module)]; /-> y : X N  ⊢ D (-v) g (x - y) = (-1 • fun y => D v g (x - y)) y -/ simp [D]
  have d {g} (t : Test g) : Differentiable ℝ (C g) := fun x => (t.k.hasFDerivAt_convolution_right _ li t.c1 x).differentiableAt
  have e {g} (t : Test g) v : D v (C g) = C (D v g) := by
    ext x; unfold D
    --> x : X N  ⊢ (fderiv ℝ (C g) x) v = C (fun x => (fderiv ℝ g x) v) x
    rw [(t.k.hasFDerivAt_convolution_right _ li t.c1 x).fderiv, convolution_precompR_apply _ li (t.k.fderiv ℝ) (t.c1.continuous_fderiv (by simp))]
  suffices ∀ g, Test g → C g 0 ≤ 0 by simpa [Ce] using this _ (R t 0)
  intro g t
  --> t✝ : Test g✝
  refine maxp (B:=(∫ x, u x^2)+∫ x, g x^2) hc (d t) (fun v => by rw [e t]; exact d (t.d v)) (fun x => ?_) fun x => ?_
  --> x : X N  ⊢ C g x ≤ (∫ (x : X N), u x ^ 2) + ∫ (x : X N), g x ^ 2
  · rw [Ce, ← integral_sub_left_eq_self (fun x => g x^2) volume x, ← integral_add m.integrable_sq (R t x).l2.integrable_sq]
    --> ⊢ ∫ (y : X N), u y * g (x - y) ≤ ∫ (a : X N), u a ^ 2 + g (x - a) ^ 2
    exact integral_mono (m.integrable_mul (R t x).l2) (m.integrable_sq.add (R t x).l2.integrable_sq) fun y => by dsimp; /-> y : X N  ⊢ u y * g (x - y) ≤ u y ^ 2 + g (x - y) ^ 2 -/ nlinarith [sq_nonneg (u y-g (x-y))]
  --> x : X N  ⊢ Lap (C g) x = c * C g x
  · have I v : Integrable fun y => u y*D v (D v g) (x-y) := m.integrable_mul (R ((t.d v).d v) x).l2
    rw [Ce, ← h _ (R t x)]
    --> ⊢ Lap (C g) x = ∫ (x_1 : X N), u x_1 * Lap (fun y => g (x - y)) x_1
    simp only [Lap, e t, e (t.d _), RD t, D_smul, RD (t.d _), smul_smul, neg_mul_neg, one_mul, one_smul, Finset.mul_sum]
    --> ⊢ ∑ x_1, ∑ x_2, C (D (ee x_1 x_2) (D (ee x_1 x_2) g)) x = ∫ (x_1 : X N), ∑ x_2, ∑ i, u x_1 * D (ee x_2 i) (D (ee x_2 i) g) (x - x_1)
    rw [integral_finset_sum _ fun i _ => integrable_finset_sum _ fun k _ => I _]
    --> ⊢ … = ∑ i, ∫ (a : X N), ∑ i_1, u a * D (ee i i_1) (D (ee i i_1) g) (x - a)
    exact Finset.sum_congr rfl fun i _ => (integral_finset_sum _ fun k _ => I _).symm
lemma dens (A : TS N →ₗ[ℝ] L2 N) (h : ∀ u, (∀ f, inner ℝ u (A f) = 0) → u = 0) : DenseRange A := by
  change Dense (A.range : Set (L2 N))
  rw [Submodule.dense_iff_topologicalClosure_eq_top, Submodule.topologicalClosure_eq_top_iff, Submodule.eq_bot_iff]
  --> ⊢ ∀ x ∈ A.rangeᗮ, x = 0
  exact fun u hu => h u fun f => (Submodule.mem_orthogonal' _ _).1 hu _ ⟨f,rfl⟩
lemma dens0 {c : ℝ} (hc : 0<c) : DenseRange ((-1/2:ℝ)•LL+c•J : TS N →ₗ[ℝ] L2 N) := by
  refine dens _ fun u h => Lp.eq_zero_iff_ae_eq_zero.2 ?_
  --> u : ↥(L2 N);  h : ∀ (f : ↥(TS N)), inner ℝ u (((-1 / 2) • LL + c • J) f) = 0  ⊢ ↑↑u =ᵐ[volume] 0
  have H g (t : Test g) := orth (c:=2*c) (by positivity) (Lp.memLp u) (fun f t => by
    --> g : X N → ℝ;  t✝ : Test g;  f : X N → ℝ;  t : Test f
    --> ⊢ ∫ (x : X N), ↑↑u x * Lap f x = 2 * c * ∫ (x : X N), ↑↑u x * f x
    have := h ⟨f,t⟩
    --> this : inner ℝ u (((-1 / 2) • LL + c • J) ⟨f, t⟩) = 0
    simp only [LinearMap.add_apply, LinearMap.smul_apply, inner_add_right, inner_smul_right, inn .rfl (Lae _), inn .rfl (Jae _)] at this
    --> this : (-1 / 2 * ∫ (x : X N), ↑↑u x * Lap f x) + c * ∫ (x : X N), ↑↑u x * f x = 0
    linarith) t
  --> H : ∀ (g : X N → ℝ), Test g → ∫ (x : X N), ↑↑u x * g x ≤ 0
  refine ae_eq_zero_of_integral_contDiff_smul_eq_zero ((Lp.memLp u).locallyIntegrable (by norm_num)) fun g a b => ?_
  --> g : X N → ℝ;  a : ContDiff ℝ (↑⊤) g;  b : HasCompactSupport g  ⊢ ∫ (x : X N), g x • ↑↑u x = 0
  have p := H g ⟨a,b⟩
  --> p : ∫ (x : X N), ↑↑u x * g x ≤ 0
  have q := H (-g) ⟨a.neg,b.neg⟩
  --> q : ∫ (x : X N), ↑↑u x * (-g) x ≤ 0
  simp only [Pi.neg_apply, mul_neg, integral_neg] at q
  --> q : -∫ (a : X N), ↑↑u a * g a ≤ 0
  simp only [smul_eq_mul, mul_comm (g _)]; /-> ⊢ ∫ (x : X N), ↑↑u x * g x = 0 -/ linarith
def HH (k : Kato V) : TS N →ₗ[ℝ] L2 N := MV k+(-1/2:ℝ)•LL
def Hf (V f : X N → ℝ) (x) := V x*f x+(-1/2)*Lap f x
lemma Hae (k : Kato V) (f : TS N) : HH k f =ᵐ[volume] Hf V f.1 := lae (Vae k f) (Lae f) _
lemma Kato.n (k : Kato V) : ∃ C ≥ 0, ∀ f, ‖MV k f‖^2 ≤ C*(TT f.1+‖J f‖^2) := by
  obtain ⟨C,a,b⟩ := k.2
  --> C : ℝ;  a : C ≥ 0
  --> b : ∀ (f : X N → ℝ), Test f → Integrable (fun x => (V x * f x) ^ 2) volume ∧ ∫ (x : X N), (V x * f x) ^ 2 ≤ C * (TT f + ∫ (x : X N), f x ^ 2)
  exact ⟨C,a,fun f => by rw [nrm (Vae k f), nrm (Jae f)]; /-> f : ↥(TS N)  ⊢ ∫ (x : X N), (V x * ↑f x) ^ 2 ≤ C * (TT ↑f + ∫ (x : X N), ↑f x ^ 2) -/ exact (b _ (tt f)).2⟩
lemma dens1 (k : Kato V) : ∃ c ≥ (1:ℝ), DenseRange (HH k+c•J : TS N →ₗ[ℝ] L2 N) := by
  obtain ⟨C,C0,b⟩ := k.n
  --> C : ℝ;  C0 : C ≥ 0;  b : ∀ (f : ↥(TS N)), ‖(MV k) f‖ ^ 2 ≤ C * (TT ↑f + ‖J f‖ ^ 2)
  refine ⟨4*C+1, by linarith, dens _ fun u h => ?_⟩
  --> u : ↥(L2 N);  h : ∀ (f : ↥(TS N)), inner ℝ u ((HH k + (4 * C + 1) • J) f) = 0  ⊢ u = 0
  have : ∀ w : L2 N, inner ℝ u w ≤ ‖u‖^2/2+‖w‖^2/8 := fun w => by
    --> w : ↥(L2 N)  ⊢ inner ℝ u w ≤ ‖u‖ ^ 2 / 2 + ‖w‖ ^ 2 / 8
    refine (dens0 (c:=4*C+1) (by positivity)).induction_on w (isClosed_le (by fun_prop) (by fun_prop)) fun f => ?_
    --> f : ↥(TS N)
    --> ⊢ inner ℝ u (((-1 / 2) • LL + (4 * C + 1) • J) f) ≤ ‖u‖ ^ 2 / 2 + ‖((-1 / 2) • LL + (4 * C + 1) • J) f‖ ^ 2 / 8
    have h := h f
    --> h : inner ℝ u ((HH k + (4 * C + 1) • J) f) = 0
    have p := sq_nonneg ‖u+MV k f‖
    --> p : 0 ≤ ‖u + (MV k) f‖ ^ 2
    simp only [HH, LinearMap.add_apply, LinearMap.smul_apply, inner_add_right, inner_smul_right, real_inner_smul_left, norm_add_sq_real, norm_smul, mul_pow, Real.norm_eq_abs, sq_abs, LJ'] at h p ⊢
    --> h : inner ℝ u ((MV k) f) + -1 / 2 * inner ℝ u (LL f) + (4 * C + 1) * inner ℝ u (J f) = 0
    --> p : 0 ≤ ‖u‖ ^ 2 + 2 * inner ℝ u ((MV k) f) + ‖(MV k) f‖ ^ 2
    --> ⊢ -1 / 2 * inner ℝ u (LL f) + (4 * C + 1) * inner ℝ u (J f) ≤ ‖u‖ ^ 2 / 2 + ((-1 / 2) ^ 2 * ‖LL f‖ ^ 2 + 2 * ((4 * C + 1) * (-1 / 2 * -TT ↑f)) + (4 * C + 1) ^ 2 * ‖J f‖ ^ 2) / 8
    have : 0 ≤ (16*C^2+4*C+1)*‖J f‖^2 := by positivity
    linarith [b f, TT0 f.1, sq_nonneg ‖LL f‖]
  have := this u
  --> this : inner ℝ u u ≤ ‖u‖ ^ 2 / 2 + ‖u‖ ^ 2 / 8
  rw [real_inner_self_eq_norm_sq] at this
  --> this : ‖u‖ ^ 2 ≤ ‖u‖ ^ 2 / 2 + ‖u‖ ^ 2 / 8
  rw [← norm_eq_zero]; /-> ⊢ ‖u‖ = 0 -/ nlinarith [norm_nonneg u]
lemma Hsym (k : Kato V) (f g : TS N) : inner ℝ (HH k f) (J g) = inner ℝ (HH k g) (J f) := by
  simp only [HH, LinearMap.add_apply, LinearMap.smul_apply, inner_add_left, real_inner_smul_left, LJ, inn (Vae k _) (Jae _)]
  --> ⊢ (∫ (x : X N), V x * ↑f x * ↑g x) + -1 / 2 * -∫ (x : X N), ∑ i, ∑ k, D (ee i k) (↑f) x * D (ee i k) (↑g) x = (∫ (x : X N), V x * ↑g x * ↑f x) + -1 / 2 * -∫ (x : X N), ∑ i, ∑ k, D (ee i k) (↑g) x * D (ee i k) (↑f) x
  simp only [mul_comm, mul_left_comm, mul_assoc]
def En (V f : X N → ℝ) := TT f/2+∫ x, V x*f x^2
lemma HEn (k : Kato V) (f : TS N) : inner ℝ (HH k f) (J f) = En V f.1 := by
  simp only [HH, LinearMap.add_apply, LinearMap.smul_apply, inner_add_left, real_inner_smul_left, LJ', inn (Vae k _) (Jae _), En, sq, mul_assoc]; /-> ⊢ (∫ (x : X N), V x * (↑f x * ↑f x)) + -1 / 2 * -TT ↑f = TT ↑f / 2 + ∫ (x : X N), V x * (↑f x * ↑f x) -/ ring
lemma Kato.low (k : Kato V) : ∃ C, ∀ f, Test f → ∫ x, f x^2 = 1 → TT f ≤ 4*En V f+C := by
  obtain ⟨C,C0,b⟩ := k.n
  --> C : ℝ;  C0 : C ≥ 0;  b : ∀ (f : ↥(TS N)), ‖(MV k) f‖ ^ 2 ≤ C * (TT ↑f + ‖J f‖ ^ 2)
  refine ⟨4*C+5, fun f t n => ?_⟩
  --> f : X N → ℝ;  t : Test f;  n : ∫ (x : X N), f x ^ 2 = 1  ⊢ TT f ≤ 4 * En V f + (4 * C + 5)
  have p := sq_nonneg ‖MV k ⟨f,t⟩+(2*C+2)•J ⟨f,t⟩‖
  --> p : 0 ≤ ‖(MV k) ⟨f, t⟩ + (2 * C + 2) • J ⟨f, t⟩‖ ^ 2
  have b := b ⟨f,t⟩
  --> b : ‖(MV k) ⟨f, t⟩‖ ^ 2 ≤ C * (TT ↑⟨f, t⟩ + ‖J ⟨f, t⟩‖ ^ 2)
  simp only [norm_add_sq_real, inner_smul_right, norm_smul, mul_pow, Real.norm_eq_abs, sq_abs, nrm (Jae _), n, inn (Vae k _) (Jae _), mul_assoc, ← sq] at p b
  --> p : 0 ≤ ‖(MV k) ⟨f, t⟩‖ ^ 2 + 2 * ((2 * C + 2) * ∫ (x : X N), V x * f x ^ 2) + (2 * C + 2) ^ 2 * 1
  --> b : ‖(MV k) ⟨f, t⟩‖ ^ 2 ≤ C * (TT f + 1)
  apply le_of_mul_le_mul_left (a:=C+1) _ (by positivity)
  --> ⊢ (C + 1) * TT f ≤ (C + 1) * (4 * En V f + (4 * C + 5))
  unfold En; /-> ⊢ (C + 1) * TT f ≤ (C + 1) * (4 * (TT f / 2 + ∫ (x : X N), V x * f x ^ 2) + (4 * C + 5)) -/ linarith [TT0 f]
def act (σ : Equiv.Perm (Fin N)) (f : TS N) : TS N := ⟨fun x => f.1 (x∘σ), (tt f).s.comp (contDiff_pi.2 fun i => contDiff_apply ℝ Space (σ i)),
  (tt f).k.comp_homeomorph (Homeomorph.piCongrLeft (Y:=fun _ => Space) σ).symm⟩
def sg (σ : Equiv.Perm (Fin N)) : ℝ := ((Equiv.Perm.sign σ : ℤ) : ℝ)
lemma sg2 (σ : Equiv.Perm (Fin N)) : sg σ = 1 ∨ sg σ = -1 := by rcases Int.units_eq_one_or (Equiv.Perm.sign σ) with h|h <;> simp [sg,h]
lemma sgm (σ τ : Equiv.Perm (Fin N)) : sg (σ*τ) = sg σ*sg τ := by simp [sg]
def GG (N up : ℕ) : Finset (Equiv.Perm (Fin N)) := {σ | ∀ i, (σ i).val < up ↔ i.val < up}
variable {up : ℕ} {σ τ : Equiv.Perm (Fin N)}
lemma mG : σ ∈ GG N up ↔ ∀ i, (σ i).val < up ↔ i.val < up := by simp [GG]
lemma G1 : 1 ∈ GG N up := by simp [mG]
lemma Gm (h : σ ∈ GG N up) : σ*τ ∈ GG N up ↔ τ ∈ GG N up := by simp [mG, mG.1 h]
lemma Gs {i j : Fin N} (h : i.val < up ↔ j.val < up) : Equiv.swap i j ∈ GG N up := by
  rw [mG]; intro k; rw [Equiv.swap_apply_def]; /-> k : Fin N  ⊢ ↑(if k = i then j else if k = j then i else k) < up ↔ ↑k < up -/ grind
lemma pauliG (p : Pauli up f) (h : σ ∈ GG N up) (x) : f (x∘σ) = sg σ*f x := by
  induction' n : σ.support.card using Nat.strong_induction_on with m ih generalizing σ x
  --> m : ℕ
  --> ih : ∀ m_1 < m, ∀ {σ : Equiv.Perm (Fin N)}, σ ∈ GG N up → ∀ (x : Fin N → Space), σ.support.card = m_1 → f (x ∘ ⇑σ) = sg σ * f x
  --> n : σ.support.card = m
  by_cases e : σ = 1
  --> e : σ = 1
  · simp [e,sg]
  --> e : ¬σ = 1
  obtain ⟨i,hi⟩ : ∃ i, σ i ≠ i := by by_contra! k; /-> k : ∀ (i : Fin N), σ i = i  ⊢ False -/ exact e (Equiv.ext k)
  have s := (mG.1 h i).symm
  --> s : ↑i < up ↔ ↑(σ i) < up
  have := ih _ (n ▸ Equiv.Perm.card_support_swap_mul hi) ((Gm (Gs s)).2 h) (x∘Equiv.swap i (σ i)) rfl
  --> this : f ((x ∘ ⇑(Equiv.swap i (σ i))) ∘ ⇑(Equiv.swap i (σ i) * σ)) = sg (Equiv.swap i (σ i) * σ) * f (x ∘ ⇑(Equiv.swap i (σ i)))
  rw [p _ _ hi.symm s] at this
  --> this : f ((x ∘ ⇑(Equiv.swap i (σ i))) ∘ ⇑(Equiv.swap i (σ i) * σ)) = sg (Equiv.swap i (σ i) * σ) * -f x
  simpa [Function.comp_def, sg, hi.symm] using this
lemma pauliA (f : TS N) : Pauli up (∑ σ ∈ GG N up, sg σ•act σ f).1 := by
  intro i j n s x
  --> i j : Fin N;  n : i ≠ j;  s : ↑i < up ↔ ↑j < up;  x : Fin N → Space
  --> ⊢ ↑(∑ σ ∈ GG N up, sg σ • act σ f) (x ∘ ⇑(Equiv.swap i j)) = -↑(∑ σ ∈ GG N up, sg σ • act σ f) x
  simp only [Submodule.coe_sum, Finset.sum_apply, ← Finset.sum_neg_distrib]
  --> ⊢ ∑ c ∈ GG N up, ↑(sg c • act c f) (x ∘ ⇑(Equiv.swap i j)) = ∑ x_1 ∈ GG N up, -↑(sg x_1 • act x_1 f) x
  refine Finset.sum_equiv (Equiv.mulLeft (Equiv.swap i j)) (fun σ => (Gm (Gs s)).symm) fun σ _ => ?_
  --> σ : Equiv.Perm (Fin N);  x✝ : σ ∈ GG N up
  --> ⊢ ↑(sg σ • act σ f) (x ∘ ⇑(Equiv.swap i j)) = -↑(sg ((Equiv.mulLeft (Equiv.swap i j)) σ) • act ((Equiv.mulLeft (Equiv.swap i j)) σ) f) x
  simp [act, sg, n, Function.comp_def]
lemma pauliS {f : TS N} (p : Pauli up f.1) (c : ℝ) : Pauli up (c•f).1 := fun i j n s x => by simp [p i j n s x]
lemma int_perm (f : X N → ℝ) (σ : Equiv.Perm (Fin N)) : ∫ x : X N, f (x∘σ) = ∫ x, f x :=
  (volume_measurePreserving_piCongrLeft (fun _ => Space) σ).symm.integral_comp' f
lemma Lap_perm (t : Test f) (x) : Lap (fun x => f (x∘σ)) x = Lap f (x∘σ) := by
  have d {f : X N → ℝ} (t : Test f) i k : D (ee (σ i) k) (fun x => f (x∘σ)) = fun x => D (ee i k) f (x∘σ) := by
    ext x; refine D_aff t.df (fun x : X N => x∘σ) (by unfold Function.comp; fun_prop) _ fun t => ?_
    --> t : ℝ  ⊢ (x + t • ee (σ i) k) ∘ ⇑σ = x ∘ ⇑σ + t • ee i k
    ext1 j; /-> j : Fin N  ⊢ ((x + t • ee (σ i) k) ∘ ⇑σ) j = (x ∘ ⇑σ + t • ee i k) j -/ simp [ee, Pi.single_apply]
  unfold Lap; rw [← Equiv.sum_comp σ]; /-> ⊢ ∑ i, ∑ k, D (ee (σ i) k) (D (ee (σ i) k) fun x => f (x ∘ ⇑σ)) x = ∑ i, ∑ k, D (ee i k) (D (ee i k) f) (x ∘ ⇑σ) -/ simp only [d t, d (t.d _)]
lemma approx (k : Kato V) (sy : ∀ (σ : Equiv.Perm (Fin N)) x, V (x∘σ) = V x)
    (pos : ∀ f : TS N, Pauli up f.1 → 0 ≤ En V f.1)
    (inf : ∀ e > 0, ∃ f : TS N, Pauli up f.1 ∧ ‖J f‖ = 1 ∧ En V f.1 ≤ e) {δ : ℝ} (d0 : 0<δ) :
    ∃ f : TS N, Pauli up f.1 ∧ ‖J f‖ = 1 ∧ ‖HH k f‖ ≤ δ := by
  obtain ⟨c,c1,de⟩ := dens1 k
  --> c : ℝ;  c1 : c ≥ 1;  de : DenseRange ⇑(HH k + c • J)
  obtain ⟨e,e0,he⟩ := exists_pos_mul_lt (lt_min d0 one_pos) (4*c)
  --> e : ℝ;  e0 : 0 < e;  he : 4 * c * e < min δ 1
  rw [lt_min_iff] at he
  --> he : 4 * c * e < δ ∧ 4 * c * e < 1
  obtain ⟨f,p,n,en⟩ := inf (e^2) (by positivity)
  --> f : ↥(TS N);  p : Pauli up ↑f;  n : ‖J f‖ = 1;  en : En V ↑f ≤ e ^ 2
  obtain ⟨g,hg⟩ := de.exists_dist_lt (J f) e0
  --> g : ↥(TS N);  hg : dist (J f) ((HH k + c • J) g) < e
  set A := HH k+c•J with hA
  have q g : ‖A g-J f‖^2 = ∫ x, (Hf V g.1 x+c*g.1 x+(-1)*f.1 x)^2 := by
    rw [← nrm (lae (lae (Hae k g) (Jae g) c) (Jae f) (-1)), neg_one_smul, ← sub_eq_add_neg]; /-> ⊢ ‖A g - J f‖ ^ 2 = ‖(HH k) g + c • J g - J f‖ ^ 2 -/ rfl
  have s σ (h : σ ∈ GG N up) : A (sg σ•act σ g) ∈ Metric.ball (J f) e := by
    rw [dist_comm] at hg
    --> hg : dist (A g) (J f) < e
    refine lt_of_eq_of_lt ?_ hg
    --> ⊢ dist (A (sg σ • act σ g)) (J f) = dist (A g) (J f)
    rw [dist_eq_norm, dist_eq_norm, ← sq_eq_sq₀ (by positivity) (by positivity), q, q]
    --> ⊢ ∫ (x : X N), (Hf V (↑(sg σ • act σ g)) x + c * ↑(sg σ • act σ g) x + -1 * ↑f x) ^ 2 = ∫ (x : X N), (Hf V (↑g) x + c * ↑g x + -1 * ↑f x) ^ 2
    refine Eq.trans ?_ (int_perm _ σ); congr 1; ext x
    --> x : X N  ⊢ … = (Hf V (↑g) (x ∘ ⇑σ) + c * ↑g (x ∘ ⇑σ) + -1 * ↑f (x ∘ ⇑σ)) ^ 2
    have : Lap (sg σ•act σ g).1 x = sg σ*Lap g.1 (x∘σ) := by
      rw [← Lap_perm (tt g)]; /-> ⊢ Lap (↑(sg σ • act σ g)) x = sg σ * Lap (fun x => ↑g (x ∘ ⇑σ)) x -/ simp [Lap, D_smul, Finset.mul_sum, act]
    simp only [Hf, this, sy, pauliG p h]
    --> ⊢ (V x * ↑(sg σ • act σ g) x + -1 / 2 * (sg σ * Lap (↑g) (x ∘ ⇑σ)) + c * ↑(sg σ • act σ g) x + -1 * ↑f x) ^ 2 = (V x * ↑g (x ∘ ⇑σ) + -1 / 2 * Lap (↑g) (x ∘ ⇑σ) + c * ↑g (x ∘ ⇑σ) + -1 * (sg σ * ↑f x)) ^ 2
    change (V x*(sg σ*g.1 (x∘σ))+_+c*(sg σ*g.1 (x∘σ))+_)^2 = _
    --> ⊢ (V x * (sg σ * ↑g (x ∘ ⇑σ)) + -1 / 2 * (sg σ * Lap (↑g) (x ∘ ⇑σ)) + c * (sg σ * ↑g (x ∘ ⇑σ)) + -1 * ↑f x) ^ 2 = …
    rcases sg2 σ with h|h <;> rw [h] <;> ring
  obtain ⟨g,pg,hg⟩ : ∃ g : TS N, Pauli up g.1 ∧ A g ∈ Metric.ball (J f) e := by
    have := (convex_ball (J f) e).centerMass_mem (w:=fun _ => (1:ℝ)) (by simp) (Finset.sum_pos (by simp) ⟨1,G1⟩) s
    --> this : ((GG N up).centerMass (fun x => 1) fun i => A (sg i • act i g)) ∈ Metric.ball (J f) e
    refine ⟨_, pauliS (pauliA g) (∑ _ ∈ GG N up, (1:ℝ))⁻¹, ?_⟩
    --> ⊢ A ((∑ x ∈ GG N up, 1)⁻¹ • ∑ σ ∈ GG N up, sg σ • act σ g) ∈ Metric.ball (J f) e
    rw [map_smul, map_sum]; /-> ⊢ (∑ x ∈ GG N up, 1)⁻¹ • ∑ x ∈ GG N up, A (sg x • act x g) ∈ Metric.ball (J f) e -/ simpa only [Finset.centerMass, one_smul] using this
  have p1 := pos (f-c•g) (fun i j a b x => by simp [p i j a b x, pg i j a b x]; /-> i j : Fin N;  a : i ≠ j;  b : ↑i < up ↔ ↑j < up;  x : Fin N → Space  ⊢ -↑f x + c * ↑g x = c * ↑g x - ↑f x -/ ring)
  --> p1 : 0 ≤ En V ↑(f - c • g)
  have p2 := pos g pg
  --> p2 : 0 ≤ En V ↑g
  rw [← HEn k] at p1 p2 en
  --> en : inner ℝ ((HH k) f) (J f) ≤ e ^ 2;  p1 : 0 ≤ inner ℝ ((HH k) (f - c • g)) (J (f - c • g))
  --> p2 : 0 ≤ inner ℝ ((HH k) g) (J g)
  simp only [map_sub, map_smul, inner_sub_left, inner_sub_right, real_inner_smul_left, inner_smul_right, Hsym k f g] at p1
  --> p1 : 0 ≤ inner ℝ ((HH k) f) (J f) - c * inner ℝ ((HH k) g) (J f) - c * (inner ℝ ((HH k) g) (J f) - c * inner ℝ ((HH k) g) (J g))
  have l : ‖HH k g-(J f-c•J g)‖ ≤ e := by
    rw [sub_sub_eq_add_sub]; /-> ⊢ ‖(HH k) g + c • J g - J f‖ ≤ e -/ exact (mem_ball_iff_norm.1 hg).le
  have l2 := pow_le_pow_left₀ (norm_nonneg _) l 2
  --> l2 : ‖(HH k) g - (J f - c • J g)‖ ^ 2 ≤ e ^ 2
  rw [norm_sub_sq_real] at l2
  --> l2 : ‖(HH k) g‖ ^ 2 - 2 * inner ℝ ((HH k) g) (J f - c • J g) + ‖J f - c • J g‖ ^ 2 ≤ e ^ 2
  have l3 : inner ℝ (HH k g) (J f-c•J g) ≤ e^2 := by
    rw [inner_sub_right, inner_smul_right]
    --> ⊢ inner ℝ ((HH k) g) (J f) - c * inner ℝ ((HH k) g) (J g) ≤ e ^ 2
    apply le_of_mul_le_mul_left (a:=c) _ (by linarith)
    --> ⊢ c * (inner ℝ ((HH k) g) (J f) - c * inner ℝ ((HH k) g) (J g)) ≤ c * e ^ 2
    linarith [mul_nonneg (sq_nonneg c) p2, mul_le_mul_of_nonneg_right c1 (sq_nonneg e), sq_nonneg e]
  have a : ‖HH k g‖ ≤ 2*e := le_of_sq_le_sq (by linarith [sq_nonneg e, sq_nonneg ‖J f-c•J g‖]) (by positivity)
  have b : ‖J f-c•J g‖ ≤ 2*e := le_of_sq_le_sq (by linarith [sq_nonneg e, sq_nonneg ‖HH k g‖]) (by positivity)
  have m := norm_sub_norm_le (J f) (c•J g)
  --> m : ‖J f‖ - ‖c • J g‖ ≤ ‖J f - c • J g‖
  rw [n, norm_smul, Real.norm_of_nonneg (by linarith)] at m
  --> m : 1 - c * ‖J g‖ ≤ ‖J f - c • J g‖
  have m2 : 1/2 ≤ c*‖J g‖ := by linarith [he.2, mul_le_mul_of_nonneg_right c1 e0.le]
  have g0 : 0 < ‖J g‖ := pos_of_mul_pos_right (a:=c) (by linarith) (by linarith)
  refine ⟨_, pauliS pg ‖J g‖⁻¹, ?_, ?_⟩ <;> rw [map_smul, norm_smul, norm_inv, norm_norm]
  --> ⊢ ‖J g‖⁻¹ * ‖J g‖ = 1
  · exact inv_mul_cancel₀ g0.ne'
  --> ⊢ ‖J g‖⁻¹ * ‖(HH k) g‖ ≤ δ
  · rw [inv_mul_le_iff₀ g0]; /-> ⊢ ‖(HH k) g‖ ≤ ‖J g‖ * δ -/ linarith [mul_le_mul_of_nonneg_right m2 e0.le, mul_le_mul_of_nonneg_right he.1.le g0.le]
end S
end
noncomputable section
namespace S
open MeasureTheory Filter Topology Real Set
lemma ftc {a b : ℝ} (h : a ≤ b) {g g' f : ℝ → ℝ} (d : ∀ x, HasDerivAt g (g' x) x) (c : Continuous f) (l : ∀ x ∈ Ioo a b, g' x ≤ f x) : g b-g a ≤ ∫ x in a..b, f x :=
  intervalIntegral.sub_le_integral_of_hasDeriv_right_of_le h (fun x _ => (d x).continuousAt.continuousWithinAt) (fun x _ => (d x).hasDerivWithinAt) c.integrableOn_Icc l
lemma dcont {g g' : ℝ → ℝ} (d : ∀ x, HasDerivAt g (g' x) x) : Continuous g := continuous_iff_continuousAt.2 fun x => (d x).continuousAt
lemma sturm {a b l : ℝ} {s c c' h h' : ℝ → ℝ} (ab : a ≤ b) (dh : ∀ x, HasDerivAt h (h' x) x) (ch : Continuous h') (cs : Continuous s)
    (dc : ∀ x, HasDerivAt c (c' x) x) (dp : ∀ x, HasDerivAt (fun x => s x*c' x) (-l*s x*c x) x)
    (i : ∀ x ∈ Ioo a b, 0 ≤ s x ∧ c x ≠ 0) (z : ∀ x ∈ Icc a b, c x = 0 → h x = 0 ∧ c' x ≠ 0)
    (za : s a*c' a*(h a^2/c a) = 0) (zb : s b*c' b*(h b^2/c b) = 0) : 0 ≤ ∫ x in a..b, s x*(h' x^2-l*h x^2) := by
  have hc := dcont dh
  --> hc : Continuous h
  have := intervalIntegral.sub_le_integral_of_hasDeriv_right_of_le (g:=fun x => s x*c' x*(h x^2/c x)) (φ:=fun x => s x*(h' x^2-l*h x^2)) ab (fun x hx => ?_) (fun x hx => ((dp x).fun_mul (((dh x).fun_pow 2).fun_div (dc x) (i x hx).2)).hasDerivWithinAt) (Continuous.integrableOn_Icc (by fun_prop)) fun x hx => ?_
  --> this : s b * c' b * (h b ^ 2 / c b) - s a * c' a * (h a ^ 2 / c a) ≤ ∫ (y : ℝ) in a..b, s y * (h' y ^ 2 - l * h y ^ 2)
  · simpa only [za,zb,sub_zero] using this
  --> x : ℝ;  hx : x ∈ Icc a b  ⊢ ContinuousWithinAt (fun x => s x * c' x * (h x ^ 2 / c x)) (Icc a b) x
  · refine ((dp x).continuousAt.mul ?_).continuousWithinAt
    --> ⊢ ContinuousAt (fun x => h x ^ 2 / c x) x
    by_cases e : c x = 0
    --> e : c x = 0
    · obtain ⟨p,q⟩ := z x hx e
      --> p : h x = 0;  q : c' x ≠ 0
      rw [continuousAt_iff_punctured_nhds]
      --> ⊢ Tendsto (fun x => h x ^ 2 / c x) (𝓝[≠] x) (𝓝 (h x ^ 2 / c x))
      have := ((hc.tendsto x).mono_left nhdsWithin_le_nhds).mul ((dh x).tendsto_slope.div (dc x).tendsto_slope q)
      --> this : Tendsto (fun x_1 => h x_1 * (slope h x / slope c x) x_1) (𝓝[≠] x) (𝓝 (h x * (h' x / c' x)))
      simp only [p, e, zero_mul, div_zero] at this ⊢
      --> this : Tendsto (fun x_1 => h x_1 * (slope h x / slope c x) x_1) (𝓝[≠] x) (𝓝 0)
      --> ⊢ Tendsto (fun x => h x ^ 2 / c x) (𝓝[≠] x) (𝓝 0)
      refine this.congr' (eventually_nhdsWithin_of_forall fun y hy => ?_)
      --> y : ℝ;  hy : y ∈ {x}ᶜ  ⊢ h y * (slope h x / slope c x) y = (fun x => h x ^ 2 / c x) y
      have : y-x ≠ 0 := sub_ne_zero.2 hy
      simp only [Pi.div_apply, slope_def_field, p, e, sub_zero]; /-> ⊢ h y * (h y / (y - x) / (c y / (y - x))) = h y ^ 2 / c y -/ field_simp
    --> e : ¬c x = 0
    · exact (hc.pow 2).continuousAt.div (dc x).continuousAt e
  --> x : ℝ;  hx : x ∈ Ioo a b
  --> ⊢ -l * s x * c x * (h x ^ 2 / c x) + s x * c' x * ((↑2 * h x ^ (2 - 1) * h' x * c x - h x ^ 2 * c' x) / c x ^ 2) ≤ s x * (h' x ^ 2 - l * h x ^ 2)
  · obtain ⟨p,q⟩ := i x hx
    --> p : 0 ≤ s x;  q : c x ≠ 0
    rw [← sub_nonneg]
    --> ⊢ 0 ≤ s x * (h' x ^ 2 - l * h x ^ 2) - (-l * s x * c x * (h x ^ 2 / c x) + …)
    refine (mul_nonneg p (sq_nonneg (h' x-c' x*h x/c x))).trans_eq ?_
    --> ⊢ s x * (h' x - c' x * h x / c x) ^ 2 = …
    norm_num; field_simp; /-> ⊢ s x * (h' x * c x - c' x * h x) ^ 2 = s x * (c x ^ 2 * (h' x ^ 2 - h x ^ 2 * l) - h x * (-(h x * c x ^ 2 * l) + c' x * (h' x * c x * 2 - c' x * h x))) -/ ring
lemma wirt {h h' : ℝ → ℝ} (dh : ∀ x, HasDerivAt h (h' x) x) (ch : Continuous h') (p : Function.Periodic h (2*π)) (p' : Function.Periodic h' (2*π)) : ∃ m, 0 ≤ ∫ x in -π..π, (h' x^2-(h x-m)^2) := by
  have hc := dcont dh
  --> hc : Continuous h
  obtain ⟨a,ha⟩ : ∃ a, h (a+π) = h a := by
    have e : h (π+π) = h 0 := by simpa [two_mul] using p 0
    rcases le_total (h π) (h 0) with l|l
    --> l : h π ≤ h 0
    · exact intermediate_value_univ₂ (a:=0) (b:=π) (by fun_prop) hc (by simpa) (by simpa [e])
    --> l : h 0 ≤ h π
    · exact intermediate_value_univ₂ (a:=π) (b:=0) (by fun_prop) hc (by simpa [e]) (by simpa)
  have H b (e : h b = h a) (f : h (b+π) = h a) : 0 ≤ ∫ x in b..b+π, (h' x^2-(h x-h a)^2) := by
    have n x (hx : x ∈ Ioo b (b+π)) : sin (x-b) ≠ 0 := (sin_pos_of_pos_of_lt_pi (by linarith [hx.1]) (by linarith [hx.2])).ne'
    simpa using sturm (a:=b) (b:=b+π) (l:=1) (s:=fun _ => 1) (by linarith [pi_pos]) (fun x => (dh x).sub_const (h a)) ch continuous_const (fun x => ((hasDerivAt_id' x).sub_const b).sin) (fun x => by simpa using ((hasDerivAt_id' x).sub_const b).cos) (fun x hx => ⟨zero_le_one, n x hx⟩) (fun x hx z => by
      --> x : ℝ;  hx : x ∈ Icc b (b + π);  z : sin (x - b) = 0  ⊢ h x - h a = 0 ∧ cos (x - b) * 1 ≠ 0
      rcases eq_endpoints_or_mem_Ioo_of_mem_Icc hx with r|r|r
      --> r : x = b
      · simp [r,e]
      --> r : x = b + π
      · simp [r,f]
      --> r : x ∈ Ioo b (b + π)
      · exact (n x r z).elim) (by simp) (by simp)
  use h a
  --> ⊢ 0 ≤ ∫ (x : ℝ) in -π..π, h' x ^ 2 - (h x - h a) ^ 2
  have P : Function.Periodic (fun x => h' x^2-(h x-h a)^2) (2*π) := fun x => by simp only [p x, p' x]
  have := P.intervalIntegral_add_eq (-π) a
  --> this : ∫ (x : ℝ) in -π..-π + 2 * π, h' x ^ 2 - (h x - h a) ^ 2 = ∫ (x : ℝ) in a..a + 2 * π, h' x ^ 2 - (h x - h a) ^ 2
  rw [show -π+2*π = π by ring, show a+2*π = a+π+π by ring] at this
  --> this : ∫ (x : ℝ) in -π..π, h' x ^ 2 - (h x - h a) ^ 2 = ∫ (x : ℝ) in a..a + π + π, h' x ^ 2 - (h x - h a) ^ 2
  rw [this, ← intervalIntegral.integral_add_adjacent_intervals (b:=a+π) (Continuous.intervalIntegrable (by fun_prop) _ _) (Continuous.intervalIntegrable (by fun_prop) _ _)]
  --> ⊢ 0 ≤ (∫ (x : ℝ) in a..a + π, h' x ^ 2 - (h x - h a) ^ 2) + ∫ (x : ℝ) in a + π..a + π + π, h' x ^ 2 - (h x - h a) ^ 2
  exact add_nonneg (H a rfl ha) (H _ ha (by rw [← p a]; congr 1; /-> ⊢ a + π + π = a + 2 * π -/ ring))
lemma leg {h h' : ℝ → ℝ} (dh : ∀ x, HasDerivAt h (h' x) x) (ch : Continuous h') : 0 ≤ ∫ x in 0..π, sin x*(h' x^2-2*(h x-h (π/2))^2) := …  -- left out, as it's proved elsewhere
lemma dint {f g : ℝ → ℝ → ℝ} (cf : Continuous fun p : ℝ×ℝ => f p.1 p.2) (cg : Continuous fun p : ℝ×ℝ => g p.1 p.2) (d : ∀ x t, HasDerivAt (f · t) (g x t) x) (a b x : ℝ) : HasDerivAt (fun x => ∫ t in a..b, f x t) (∫ t in a..b, g x t) x := …  -- left out, as it's proved elsewhere
structure Mean {Ω : Type} [TopologicalSpace Ω] (A : (Ω → ℝ) → ℝ) : Prop where
  add : ∀ f g, Continuous f → Continuous g → A (fun x => f x+g x) = A f+A g
  mul : ∀ c f, A (fun x => c*f x) = c*A f
  const : ∀ c, A (fun _ => c) = c
  mono : ∀ f g, Continuous f → Continuous g → (∀ x, f x ≤ g x) → A f ≤ A g
section
variable {Ω : Type} [TopologicalSpace Ω] {A : (Ω → ℝ) → ℝ} (M : Mean A)
include M
lemma Mean.sub (f g) (a : Continuous f) (b : Continuous g) : A (fun x => f x-g x) = A f-A g := by
  have := M.add (fun x => f x-g x) g (by fun_prop) b
  --> this : (A fun x => f x - g x + g x) = (A fun x => f x - g x) + A g
  simp at this; /-> this : (A fun x => f x) = (A fun x => f x - g x) + A g -/ linarith
lemma Mean.cov (f g) (a : Continuous f) (b : Continuous g) (m n : ℝ) : A (fun x => (f x-m)*(g x-n)) = A (fun x => f x*g x)-n*A f-m*A g+m*n := by
  simp only [show ∀ x, (f x-m)*(g x-n) = f x*g x-n*f x-m*g x+m*n by intro; /-> x✝ : Ω  ⊢ (f x✝ - m) * (g x✝ - n) = f x✝ * g x✝ - n * f x✝ - m * g x✝ + m * n -/ ring]
  --> ⊢ (A fun x => f x * g x - n * f x - m * g x + m * n) = (A fun x => f x * g x) - n * A f - m * A g + m * n
  rw [M.add, M.sub, M.sub, M.mul, M.mul, M.const] <;> fun_prop
lemma Mean.var (f) (a : Continuous f) (m : ℝ) : A (fun x => (f x-m)^2) = A (fun x => f x^2)-A f^2+(A f-m)^2 := by
  simp only [sq, M.cov f f a a]; /-> ⊢ (A fun x => f x * f x) - m * A f - m * A f + m * m = (A fun x => f x * f x) - A f * A f + (A f - m) * (A f - m) -/ ring
lemma Mean.quad (f g) (cf : Continuous f) (cg : Continuous g) {a b c : ℝ} (h : ∀ x y, 0 ≤ a*x^2+b*(x*y)+c*y^2) :
    a*A f^2+b*(A f*A g)+c*A g^2 ≤ a*A (fun x => f x^2)+b*A (fun x => f x*g x)+c*A (fun x => g x^2) := by
  have := M.mono _ _ (by fun_prop) (by fun_prop) fun x => h (f x-A f) (g x-A g)
  --> this : (A fun x => 0) ≤ A fun x => a * (f x - A f) ^ 2 + b * ((f x - A f) * (g x - A g)) + c * (g x - A g) ^ 2
  rw [M.const, M.add, M.add, M.mul, M.mul, M.mul, M.var, M.var, M.cov] at this
  --> this : 0 ≤ a * ((A fun x => f x ^ 2) - A f ^ 2 + (A f - A f) ^ 2) + b * ((A fun x => f x * g x) - A g * A f - A f * A g + A f * A g) + c * ((A fun x => g x ^ 2) - A g ^ 2 + (A g - A g) ^ 2)
  · linarith
  --> this : 0 ≤ (a * ((A fun x => f x ^ 2) - A f ^ 2 + (A f - A f) ^ 2) + b * A fun x => (f x - A f) * (g x - A g)) + c * ((A fun x => g x ^ 2) - A g ^ 2 + (A g - A g) ^ 2)
  --> ⊢ Continuous[inst✝, _] f
  all_goals fun_prop
end
def AC (f : ℝ → ℝ) := (∫ x in -π..π, f x)/(2*π)
def AT (f : ℝ → ℝ) := (∫ x in 0..π, sin x*f x)/2
def AS (f : ℝ×ℝ → ℝ) := AT fun a => AC fun b => f (a,b)
lemma mC : Mean AC where
  add f g a b := by simp only [AC, intervalIntegral.integral_add (a.intervalIntegrable _ _) (b.intervalIntegrable _ _), add_div]
  mul c f := by simp [AC, mul_div_assoc]
  const c := by simp [AC]; field_simp; /-> ⊢ (1 + 1) * c = c * 2 -/ ring
  mono f g a b h := div_le_div_of_nonneg_right (intervalIntegral.integral_mono (by linarith [pi_pos]) (a.intervalIntegrable _ _) (b.intervalIntegrable _ _) h) (by positivity)
lemma mT : Mean AT where
  add f g a b := by simp only [AT, mul_add]; /-> ⊢ (∫ (x : ℝ) in 0..π, sin x * f x + sin x * g x) / 2 = (∫ (x : ℝ) in 0..π, sin x * f x) / 2 + (∫ (x : ℝ) in 0..π, sin x * g x) / 2 -/ rw [intervalIntegral.integral_add, add_div] <;> exact Continuous.intervalIntegrable (by fun_prop) _ _
  mul c f := by simp [AT, mul_div_assoc, mul_left_comm _ c]
  const c := by simp [AT]; /-> ⊢ (1 + 1) * c / 2 = c -/ ring
  mono f g a b h := div_le_div_of_nonneg_right (intervalIntegral.integral_mono_on pi_pos.le (Continuous.intervalIntegrable (by fun_prop) _ _) (Continuous.intervalIntegrable (by fun_prop) _ _) fun x hx => mul_le_mul_of_nonneg_left (h x) (sin_nonneg_of_mem_Icc hx)) (by positivity)
@[fun_prop] lemma cAC {Ω : Type} [TopologicalSpace Ω] {f : Ω → ℝ → ℝ} (h : Continuous f.uncurry) : Continuous fun x => AC (f x) := by unfold AC; fun_prop
@[fun_prop] lemma cAT {Ω : Type} [TopologicalSpace Ω] {f : Ω → ℝ → ℝ} (h : Continuous f.uncurry) : Continuous fun x => AT (f x) := by unfold AT; fun_prop
@[fun_prop] lemma cAS {Ω : Type} [TopologicalSpace Ω] {f : Ω → ℝ×ℝ → ℝ} (h : Continuous f.uncurry) : Continuous fun x => AS (f x) := by unfold AS; /-> ⊢ Continuous[inst✝, _] fun x => AT fun a => AC fun b => f x (a, b) -/ fun_prop
lemma mS : Mean AS where
  add f g a b := by
    --> ⊢ (AS fun x => f x + g x) = AS f + AS g
    unfold AS; rw [← mT.add _ _ (by fun_prop) (by fun_prop)]; congr 1; ext x; /-> x : ℝ  ⊢ (AC fun b => (fun x => f x + g x) (x, b)) = (AC fun b => f (x, b)) + AC fun b => g (x, b) -/ exact mC.add _ _ (by fun_prop) (by fun_prop)
  mul c f := by simp only [AS, mC.mul, mT.mul]
  const c := by simp only [AS, mC.const, mT.const]
  mono f g a b h := mT.mono _ _ (by fun_prop) (by fun_prop) fun x => mC.mono _ _ (by fun_prop) (by fun_prop) fun y => h _
lemma dAC {f g : ℝ → ℝ → ℝ} (d : ∀ x t, HasDerivAt (f · t) (g x t) x) (cf : Continuous fun p : ℝ×ℝ => f p.1 p.2) (cg : Continuous fun p : ℝ×ℝ => g p.1 p.2) (x : ℝ) : HasDerivAt (fun x => AC (f x)) (AC (g x)) x := (dint cf cg d _ _ _).div_const _
lemma dAS {f g : ℝ → ℝ×ℝ → ℝ} (d : ∀ x t, HasDerivAt (f · t) (g x t) x) (cf : Continuous f.uncurry) (cg : Continuous g.uncurry) (x : ℝ) : HasDerivAt (fun x => AS (f x)) (AS (g x)) x :=
  (dint (f:=fun x a => sin a*AC fun b => f x (a,b)) (g:=fun x a => sin a*AC fun b => g x (a,b)) (by fun_prop) (by fun_prop) (fun x a => (dAC (fun x b => d x (a,b)) (by fun_prop) (by fun_prop) x).const_mul _) _ _ _).div_const _
lemma poin0 (f g h : ℝ×ℝ → ℝ) (cf : Continuous f) (cg : Continuous g) (ch : Continuous h)
    (d1 : ∀ a b, HasDerivAt (fun a => f (a,b)) (g (a,b)) a) (d2 : ∀ a b, HasDerivAt (fun b => f (a,b)) (sin a*h (a,b)) b)
    (p : ∀ a b, f (a,b+2*π) = f (a,b)) (q : ∀ a b, h (a,b+2*π) = h (a,b)) :
    2*(AS (fun x => f x^2)-AS f^2) ≤ AS fun x => g x^2+h x^2 := by
  have du := dAC d1 (by fun_prop) (by fun_prop)
  --> du : ∀ (x : ℝ), HasDerivAt (fun x => AC fun t => f (x, t)) (AC fun t => g (x, t)) x
  have L := div_nonneg (leg du (by fun_prop)) zero_le_two
  --> L : 0 ≤ (∫ (x : ℝ) in 0..π, sin x * ((AC fun t => g (x, t)) ^ 2 - 2 * ((AC fun t => f (x, t)) - AC fun t => f (π / 2, t)) ^ 2)) / 2
  change 0 ≤ AT _ at L
  --> L : 0 ≤ AT fun x => (AC fun t => g (x, t)) ^ 2 - 2 * ((AC fun t => f (x, t)) - AC fun t => f (π / 2, t)) ^ 2
  rw [mT.sub _ _ (by fun_prop) (by fun_prop), mT.mul, mT.var _ (by fun_prop)] at L
  --> L : 0 ≤ (AT fun x => (AC fun t => g (x, t)) ^ 2) - 2 * ((AT fun x => (AC fun t => f (x, t)) ^ 2) - (AT fun x => AC fun t => f (x, t)) ^ 2 + ((AT fun x => AC fun t => f (x, t)) - AC fun t => f (π / 2, t)) ^ 2)
  have ds := dAC (f:=fun a b => f (a,b)^2) (g:=fun a b => 2*(g (a,b)*f (a,b))) (fun a b => ((d1 a b).fun_pow 2).congr_deriv (by simp; ring)) (by fun_prop) (by fun_prop)
  --> ds : ∀ (x : ℝ), HasDerivAt (fun x => AC fun b => f (x, b) ^ 2) (AC fun b => 2 * (g (x, b) * f (x, b))) x
  have W a : AC (fun b => f (a,b)^2)-AC (fun b => f (a,b))^2 ≤ sin a^2*AC fun b => h (a,b)^2 := by
    obtain ⟨m,hm⟩ := wirt (d2 a) (by fun_prop) (p a) (fun b => by simp only [q])
    --> m : ℝ;  hm : 0 ≤ ∫ (x : ℝ) in -π..π, (sin a * h (a, x)) ^ 2 - (f (a, x) - m) ^ 2
    have := div_nonneg hm two_pi_pos.le
    --> this : 0 ≤ (∫ (x : ℝ) in -π..π, (sin a * h (a, x)) ^ 2 - (f (a, x) - m) ^ 2) / (2 * π)
    change 0 ≤ AC _ at this
    --> this : 0 ≤ AC fun x => (sin a * h (a, x)) ^ 2 - (f (a, x) - m) ^ 2
    simp only [mul_pow] at this
    --> this : 0 ≤ AC fun x => sin a ^ 2 * h (a, x) ^ 2 - (f (a, x) - m) ^ 2
    rw [mC.sub _ _ (by fun_prop) (by fun_prop), mC.mul, mC.var _ (by fun_prop)] at this
    --> this : 0 ≤ (sin a ^ 2 * AC fun x => h (a, x) ^ 2) - ((AC fun x => f (a, x) ^ 2) - (AC fun x => f (a, x)) ^ 2 + ((AC fun x => f (a, x)) - m) ^ 2)
    linarith [sq_nonneg (AC (fun b => f (a,b))-m)]
  have F := ftc (f:=fun a => sin a*(AC (fun b => g (a,b)^2+h (a,b)^2)-AC (fun b => g (a,b))^2-2*(AC (fun b => f (a,b)^2)-AC (fun b => f (a,b))^2))) pi_pos.le (fun a => (hasDerivAt_cos a).fun_mul ((ds a).fun_sub ((du a).fun_pow 2))) (by fun_prop) (fun a ha => by
    --> a : ℝ;  ha : a ∈ Ioo 0 π
    --> ⊢ -sin a * ((AC fun b => f (a, b) ^ 2) - (AC fun t => f (a, t)) ^ 2) + cos a * ((AC fun b => 2 * (g (a, b) * f (a, b))) - ↑2 * (AC fun t => f (a, t)) ^ (2 - 1) * AC fun t => g (a, t)) ≤ sin a * ((AC fun b => g (a, b) ^ 2 + h (a, b) ^ 2) - (AC fun b => g (a, b)) ^ 2 - 2 * ((AC fun b => f (a, b) ^ 2) - (AC fun b => f (a, b)) ^ 2))
    have s := sin_pos_of_mem_Ioo ha
    --> s : 0 < sin a
    have := mC.quad (fun b => g (a,b)) (fun b => f (a,b)) (by fun_prop) (by fun_prop) (a:=sin a^2) (b:= -2*sin a*cos a) (c:=cos a^2) fun x y => by linarith [sq_nonneg (sin a*x-cos a*y)]
    --> this : sin a ^ 2 * (AC fun b => g (a, b)) ^ 2 + -2 * sin a * cos a * ((AC fun b => g (a, b)) * AC fun b => f (a, b)) + cos a ^ 2 * (AC fun b => f (a, b)) ^ 2 ≤ ((sin a ^ 2 * AC fun x => g (a, x) ^ 2) + -2 * sin a * cos a * AC fun x => g (a, x) * f (a, x)) + cos a ^ 2 * AC fun x => f (a, x) ^ 2
    rw [cos_sq'] at this
    --> this : … + (1 - sin a ^ 2) * (AC fun b => f (a, b)) ^ 2 ≤ … + (1 - sin a ^ 2) * AC fun x => f (a, x) ^ 2
    rw [mC.mul, mC.add _ _ (by fun_prop) (by fun_prop)]
    --> ⊢ … + cos a * ((2 * AC fun b => g (a, b) * f (a, b)) - …) ≤ sin a * (((AC fun b => g (a, b) ^ 2) + AC fun b => h (a, b) ^ 2) - (AC fun b => g (a, b)) ^ 2 - …)
    apply le_of_mul_le_mul_left _ s
    --> ⊢ sin a * (… + …) ≤ sin a * (sin a * …)
    simp only [Nat.cast_ofNat, Nat.reduceSub, pow_one]
    --> ⊢ sin a * (… + cos a * (… - (2 * AC fun t => f (a, t)) * AC fun t => g (a, t))) ≤ sin a * (sin a * (… - (AC fun t => g (a, t)) ^ 2 - 2 * ((AC fun b => f (a, b) ^ 2) - (AC fun t => f (a, t)) ^ 2)))
    linarith [W a])
  --> F : cos π * ((AC fun b => f (π, b) ^ 2) - (AC fun t => f (π, t)) ^ 2) - cos 0 * ((AC fun b => f (0, b) ^ 2) - (AC fun t => f (0, t)) ^ 2) ≤ ∫ (x : ℝ) in 0..π, sin x * ((AC fun b => g (x, b) ^ 2 + h (x, b) ^ 2) - (AC fun b => g (x, b)) ^ 2 - 2 * ((AC fun b => f (x, b) ^ 2) - (AC fun b => f (x, b)) ^ 2))
  have G := div_nonneg (le_trans (a:=0) (by have a := W 0; have b := W π; simp at a b ⊢; linarith) F) zero_le_two
  --> G : 0 ≤ (∫ (x : ℝ) in 0..π, sin x * ((AC fun b => g (x, b) ^ 2 + h (x, b) ^ 2) - (AC fun b => g (x, b)) ^ 2 - 2 * ((AC fun b => f (x, b) ^ 2) - (AC fun b => f (x, b)) ^ 2))) / 2
  change 0 ≤ AT _ at G
  --> G : 0 ≤ AT fun x => … - …
  rw [mT.sub _ _ (by fun_prop) (by fun_prop), mT.sub _ _ (by fun_prop) (by fun_prop), mT.mul, mT.sub _ _ (by fun_prop) (by fun_prop)] at G
  --> G : 0 ≤ ((AT fun x => AC …) - AT fun x => (AC fun b => g (x, b)) ^ 2) - 2 * ((AT fun x => AC fun b => f (x, b) ^ 2) - AT fun x => (AC fun b => f (x, b)) ^ 2)
  have := sq_nonneg (AS f-AC fun b => f (π/2,b))
  --> this : 0 ≤ (AS f - AC fun b => f (π / 2, b)) ^ 2
  unfold AS at *; /-> this : 0 ≤ ((AT fun a => AC fun b => f (a, b)) - AC fun b => f (π / 2, b)) ^ 2  ⊢ 2 * ((AT fun a => AC fun b => (fun x => f x ^ 2) (a, b)) - (AT fun a => AC fun b => f (a, b)) ^ 2) ≤ AT fun a => AC fun b => (fun x => g x ^ 2 + h x ^ 2) (a, b) -/ linarith
def om (p : ℝ×ℝ) : Space := cos p.1•ek 0+sin p.1•(cos p.2•ek 1+sin p.2•ek 2)
@[fun_prop] lemma com : Continuous om := by unfold om; fun_prop
lemma nom (p) : ‖om p‖ = 1 := by
  rw [← sq_eq_sq₀ (by positivity) (by positivity), nsq]; simp [om, ek, Fin.sum_univ_three, mul_pow, cos_sq']; /-> ⊢ 1 - sin p.1 ^ 2 + sin p.1 ^ 2 * (1 - sin p.2 ^ 2) + sin p.1 ^ 2 * sin p.2 ^ 2 = 1 -/ ring
def gr (f : Space → ℝ) (x) := ∑ k, D (ek k) f x^2
lemma poin {f : Space → ℝ} (c : ContDiff ℝ 1 f) (r : ℝ) : 2*(AS (fun p => f (r•om p)^2)-AS (fun p => f (r•om p))^2) ≤ AS fun p => r^2*(gr f (r•om p)-D (om p) f (r•om p)^2) := by
  have c0 := c.continuous
  --> c0 : Continuous f
  have c1 := c.continuous_fderiv (by simp)
  --> c1 : Continuous (fderiv ℝ f)
  refine (poin0 (fun p => f (r•om p)) (fun p => fderiv ℝ f (r•om p) (r•((-sin p.1)•ek 0+cos p.1•(cos p.2•ek 1+sin p.2•ek 2)))) (fun p => fderiv ℝ f (r•om p) (r•((-sin p.2)•ek 1+cos p.2•ek 2))) (by fun_prop) (by fun_prop) (by fun_prop) (fun a b => ?_) (fun a b => ?_) (by simp [om]) (by simp [om])).trans_eq ?_
  --> a b : ℝ
  --> ⊢ HasDerivAt (fun a => f (r • om (a, b))) ((fderiv ℝ f (r • om (a, b))) (r • (-sin (a, b).1 • ek 0 + cos (a, b).1 • (cos (a, b).2 • ek 1 + sin (a, b).2 • ek 2)))) a
  · exact (df1 c _).hasFDerivAt.comp_hasDerivAt a ((((hasDerivAt_cos a).smul_const (ek 0)).fun_add ((hasDerivAt_sin a).smul_const (cos b•ek 1+sin b•ek 2))).fun_const_smul r)
  --> a b : ℝ
  --> ⊢ HasDerivAt (fun b => f (r • om (a, b))) (sin a * (fderiv ℝ f (r • om (a, b))) (r • (-sin (a, b).2 • ek 1 + cos (a, b).2 • ek 2))) b
  · refine ((df1 c _).hasFDerivAt.comp_hasDerivAt b ((((((hasDerivAt_cos b).smul_const (ek 1)).fun_add ((hasDerivAt_sin b).smul_const (ek 2))).fun_const_smul (sin a)).const_add (cos a•ek 0)).fun_const_smul r)).congr_deriv ?_
    --> ⊢ (fderiv ℝ f (r • (cos a • ek 0 + sin a • (cos b • ek 1 + sin b • ek 2)))) (r • sin a • (-sin b • ek 1 + cos b • ek 2)) = sin a * …
    simp only [om, map_smul, smul_eq_mul]; /-> ⊢ r * (sin a * … (-sin b • ek 1 + cos b • ek 2)) = sin a * (r * (fderiv ℝ f (r • (cos a • ek 0 + sin a • (cos b • ek 1 + sin b • ek 2)))) (-sin b • ek 1 + cos b • ek 2)) -/ ring
  --> ⊢ (AS fun x => (fderiv ℝ f (r • om x)) (r • (-sin x.1 • ek 0 + cos x.1 • (cos x.2 • ek 1 + sin x.2 • ek 2))) ^ 2 + (fderiv ℝ f (r • om x)) (r • (-sin x.2 • ek 1 + cos x.2 • ek 2)) ^ 2) = …
  · congr 1; ext p; generalize r•om p = y
    --> p : ℝ × ℝ;  y : Space
    --> ⊢ (fderiv ℝ f y) (r • (-sin p.1 • ek 0 + cos p.1 • (cos p.2 • ek 1 + sin p.2 • ek 2))) ^ 2 + (fderiv ℝ f y) (r • (-sin p.2 • ek 1 + cos p.2 • ek 2)) ^ 2 = r ^ 2 * (gr f y - D (om p) f y ^ 2)
    simp only [gr, D, om, map_smul, map_add, smul_eq_mul, Fin.sum_univ_three]
    --> ⊢ (r * (-sin p.1 * (fderiv ℝ f y) (ek 0) + cos p.1 * (cos p.2 * (fderiv ℝ f y) (ek 1) + sin p.2 * (fderiv ℝ f y) (ek 2)))) ^ 2 + (r * (-sin p.2 * (fderiv ℝ f y) (ek 1) + cos p.2 * (fderiv ℝ f y) (ek 2))) ^ 2 = r ^ 2 * ((fderiv ℝ f y) (ek 0) ^ 2 + (fderiv ℝ f y) (ek 1) ^ 2 + (fderiv ℝ f y) (ek 2) ^ 2 - (cos p.1 * (fderiv ℝ f y) (ek 0) + sin p.1 * (cos p.2 * (fderiv ℝ f y) (ek 1) + sin p.2 * (fderiv ℝ f y) (ek 2))) ^ 2)
    have := cos_sq' p.1; have := cos_sq' p.2; /-> this✝ : cos p.1 ^ 2 = 1 - sin p.1 ^ 2;  this : cos p.2 ^ 2 = 1 - sin p.2 ^ 2 -/ grind
def BC {E : Type} [TopologicalSpace E] [MeasurableSpace E] (f : E → ℝ) : Prop := Measurable f ∧ HasCompactSupport f ∧ ∃ C, ∀ x, |f x| ≤ C
lemma lpol (f : ℝ×ℝ → ENNReal) (m : Measurable f) : ∫⁻ p, f p = ∫⁻ r in Ioi 0, ∫⁻ b in Ioo (-π) π, .ofReal r*f (r*cos b,r*sin b) := by
  rw [← lintegral_comp_polarCoord_symm]
  exact setLIntegral_prod (μ:=volume) (ν:=volume) (fun p : ℝ×ℝ => .ofReal p.1*f (p.1*cos p.2,p.1*sin p.2)) (Measurable.aemeasurable (by fun_prop))
lemma lsph (f : Space → ENNReal) (m : Measurable f) : ∫⁻ x, f x = ∫⁻ r in Ioi 0, ∫⁻ a in Ioo 0 π, ∫⁻ b in Ioo (-π) π, .ofReal (r^2*sin a)*f (r•om (a,b)) := by
  let e (p : ℝ×ℝ×ℝ) : Space := p.1•ek 0+p.2.1•ek 1+p.2.2•ek 2
  have mp : MeasurePreserving e := by
    have := (PiLp.volume_preserving_toLp (Fin 3)).comp ((volume_preserving_piFinSuccAbove (fun _ : Fin 3 => ℝ) 0).symm.comp ((MeasurePreserving.id (volume : Measure ℝ)).prod (volume_preserving_finTwoArrow ℝ).symm))
    --> this : MeasurePreserving (WithLp.toLp 2 ∘ ⇑(MeasurableEquiv.piFinSuccAbove (fun x => ℝ) 0).symm ∘ Prod.map id ⇑MeasurableEquiv.finTwoArrow.symm) (volume.prod volume) volume
    refine this.congr (Continuous.measurable (by fun_prop)) (.of_forall fun p => ?_)
    --> p : ℝ × ℝ × ℝ
    --> ⊢ (WithLp.toLp 2 ∘ ⇑(MeasurableEquiv.piFinSuccAbove (fun x => ℝ) 0).symm ∘ Prod.map id ⇑MeasurableEquiv.finTwoArrow.symm) p = e p
    ext k; /-> k : Fin 3  ⊢ (… p).ofLp k = (e p).ofLp k -/ fin_cases k <;> simp [e,ek] <;> rfl
  have me := mp.measurable
  --> me : Measurable e
  let g (p : ℝ×ℝ) := ∫⁻ b in Ioo (-π) π, .ofReal p.2*f (e (p.1,p.2*cos b,p.2*sin b))
  have mg : Measurable g := Measurable.lintegral_prod_right (by unfold Function.uncurry; /-> ⊢ Measurable fun a => (fun p b => ENNReal.ofReal p.2 * f (e (p.1, p.2 * cos b, p.2 * sin b))) a.1 a.2 -/ fun_prop)
  have : ∫⁻ x, f x = ∫⁻ p, g p := by
    rw [← mp.lintegral_comp m]
    --> ⊢ ∫⁻ (a : ℝ × ℝ × ℝ), f (e a) ∂volume = ∫⁻ (p : ℝ × ℝ), g p
    refine (lintegral_prod _ (m.comp me).aemeasurable).trans (Eq.trans ?_ (lintegral_prod _ mg.aemeasurable).symm)
    --> ⊢ ∫⁻ (x : ℝ), ∫⁻ (y : ℝ × ℝ), (f ∘ e) (x, y) ∂volume ∂volume = ∫⁻ (x : ℝ), ∫⁻ (y : ℝ), g (x, y) ∂volume ∂volume
    refine lintegral_congr fun x => ?_
    --> x : ℝ  ⊢ ∫⁻ (y : ℝ × ℝ), (f ∘ e) (x, y) ∂volume = ∫⁻ (y : ℝ), g (x, y) ∂volume
    rw [lpol _ (by fun_prop)]
    --> ⊢ ∫⁻ (r : ℝ) in Ioi 0, ∫⁻ (b : ℝ) in Ioo (-π) π, ENNReal.ofReal r * (f ∘ e) (x, r * cos b, r * sin b) = ∫⁻ (y : ℝ), g (x, y) ∂volume
    refine setLIntegral_eq_of_support_subset fun r hr => ?_
    --> r : ℝ
    --> hr : r ∈ Function.support fun r => ∫⁻ (b : ℝ) in Ioo (-π) π, ENNReal.ofReal r * (f ∘ e) (x, r * cos b, r * sin b)
    --> ⊢ r ∈ Ioi 0
    by_contra h; /-> h : r ∉ Ioi 0  ⊢ False -/ simp [ENNReal.ofReal_of_nonpos (not_lt.1 h)] at hr
  rw [this, lpol g mg]
  --> ⊢ ∫⁻ (r : ℝ) in Ioi 0, ∫⁻ (b : ℝ) in Ioo (-π) π, ENNReal.ofReal r * g (r * cos b, r * sin b) = …
  refine setLIntegral_congr_fun measurableSet_Ioi fun r (hr : 0<r) => ?_
  --> r : ℝ;  hr : 0 < r
  --> ⊢ ∫⁻ (b : ℝ) in Ioo (-π) π, ENNReal.ofReal r * g (r * cos b, r * sin b) = ∫⁻ (a : ℝ) in Ioo 0 π, ∫⁻ (b : ℝ) in Ioo (-π) π, ENNReal.ofReal (r ^ 2 * sin a) * f (r • om (a, b))
  rw [← lintegral_indicator measurableSet_Ioo, ← lintegral_indicator measurableSet_Ioo]
  --> ⊢ ∫⁻ (a : ℝ), (Ioo (-π) π).indicator (fun b => …) a = ∫⁻ (a : ℝ), (Ioo 0 π).indicator (fun a => …) a
  refine lintegral_congr fun a => ?_
  --> a : ℝ
  --> ⊢ (Ioo (-π) π).indicator (fun b => ENNReal.ofReal r * g (r * cos b, r * sin b)) a = (Ioo 0 π).indicator (fun a => ∫⁻ (b : ℝ) in Ioo (-π) π, ENNReal.ofReal (r ^ 2 * sin a) * f (r • om (a, b))) a
  have P := pi_pos
  --> P : 0 < π
  simp only [indicator, mem_Ioo]; split_ifs with h k k
  --> h : -π < a ∧ a < π;  k : 0 < a ∧ a < π  ⊢ ENNReal.ofReal r * g (r * cos a, r * sin a) = …
  · rw [← lintegral_const_mul' _ _ (by simp)]
    --> ⊢ ∫⁻ (a_1 : ℝ) in Ioo (-π) π, ENNReal.ofReal r * (ENNReal.ofReal (r * cos a, r * sin a).2 * f (e ((r * cos a, r * sin a).1, (r * cos a, r * sin a).2 * cos a_1, (r * cos a, r * sin a).2 * sin a_1))) = …
    refine lintegral_congr fun b => ?_
    --> b : ℝ
    --> ⊢ ENNReal.ofReal r * (… * f (e ((r * cos a, r * sin a).1, (r * cos a, r * sin a).2 * cos b, (r * cos a, r * sin a).2 * sin b))) = …
    rw [← mul_assoc, ← ENNReal.ofReal_mul hr.le]; congr 2
    --> ⊢ r * (r * cos a, r * sin a).2 = r ^ 2 * sin a
    · ring
    --> ⊢ e … = r • om (a, b)
    · simp only [e,om]; /-> ⊢ (r * cos a) • ek 0 + (r * sin a * cos b) • ek 1 + (r * sin a * sin b) • ek 2 = r • (cos a • ek 0 + sin a • (cos b • ek 1 + sin b • ek 2)) -/ module
  --> h : -π < a ∧ a < π;  k : ¬(0 < a ∧ a < π)  ⊢ ENNReal.ofReal r * g (r * cos a, r * sin a) = 0
  · have := mul_nonpos_of_nonneg_of_nonpos hr.le (sin_nonpos_of_nonpos_of_neg_pi_le (x:=a) (by grind) h.1.le)
    --> this : r * sin a ≤ 0
    simp [g, ENNReal.ofReal_of_nonpos this]
  --> h : ¬(-π < a ∧ a < π);  k : 0 < a ∧ a < π
  --> ⊢ 0 = ∫⁻ (b : ℝ) in Ioo (-π) π, ENNReal.ofReal (r ^ 2 * sin a) * f (r • om (a, b))
  · grind
  --> h : ¬(-π < a ∧ a < π);  k : ¬(0 < a ∧ a < π)  ⊢ 0 = 0
  · rfl
lemma lof {a b : ℝ} (h : a ≤ b) {f : ℝ → ℝ} (c : Continuous f) {g : ℝ → ENNReal} (p : ∀ x ∈ Ioo a b, 0 ≤ f x ∧ g x = .ofReal (f x)) : 0 ≤ ∫ x in a..b, f x ∧ ∫⁻ x in Ioo a b, g x = .ofReal (∫ x in a..b, f x) := by
  rw [intervalIntegral.integral_of_le h, integral_Ioc_eq_integral_Ioo]
  --> ⊢ 0 ≤ ∫ (t : ℝ) in Ioo a b, f t ∂volume ∧ ∫⁻ (x : ℝ) in Ioo a b, g x = ENNReal.ofReal (∫ (t : ℝ) in Ioo a b, f t ∂volume)
  refine ⟨setIntegral_nonneg measurableSet_Ioo fun x hx => (p x hx).1, ?_⟩
  --> ⊢ ∫⁻ (x : ℝ) in Ioo a b, g x = ENNReal.ofReal (∫ (t : ℝ) in Ioo a b, f t ∂volume)
  rw [ofReal_integral_eq_lintegral_ofReal (c.integrableOn_Icc.mono_set Ioo_subset_Icc_self) (ae_restrict_of_forall_mem measurableSet_Ioo fun x hx => (p x hx).1)]
  --> ⊢ ∫⁻ (x : ℝ) in Ioo a b, g x = ∫⁻ (x : ℝ) in Ioo a b, ENNReal.ofReal (f x) ∂volume
  exact setLIntegral_congr_fun measurableSet_Ioo fun x hx => (p x hx).2
def shell (a b : ℝ) (f : Space → ℝ) : Space → ℝ := (norm ⁻¹' Ioc a b).indicator fun x => f x/‖x‖^2
section
variable {E : Type} [NormedAddCommGroup E] [NormedSpace ℝ E] [FiniteDimensional ℝ E] [MeasureSpace E] [BorelSpace E] [(volume : Measure E).IsAddHaarMeasure] {f g : E → ℝ}
lemma BC.i (h : BC f) : Integrable f := by
  obtain ⟨m,k,C,b⟩ := h
  --> m : Measurable f;  k : HasCompactSupport f;  C : ℝ;  b : ∀ (x : E), |f x| ≤ C
  exact memLp_one_iff_integrable.1 (k.memLp_of_bound m.aestronglyMeasurable C (.of_forall b))
lemma BC.mul (h : BC f) (k : BC g) : BC fun x => f x*g x := by
  obtain ⟨m,_,C,b⟩ := h; obtain ⟨n,k,B,c⟩ := k
  --> m : Measurable f;  left✝ : HasCompactSupport f;  C : ℝ;  b : ∀ (x : E), |f x| ≤ C;  n : Measurable g
  --> k : HasCompactSupport g;  B : ℝ;  c : ∀ (x : E), |g x| ≤ B
  exact ⟨m.mul n, k.mul_left, C*B, fun x => by rw [abs_mul]; /-> x : E  ⊢ |f x| * |g x| ≤ C * B -/ exact mul_le_mul (b x) (c x) (abs_nonneg _) ((abs_nonneg _).trans (b x))⟩
lemma BC.sum {ι} (s : Finset ι) {f : ι → E → ℝ} (h : ∀ i ∈ s, BC (f i)) : BC fun x => ∑ i ∈ s, f i x := by
  rw [← Finset.sum_fn]
  --> ⊢ BC (∑ c ∈ s, f c)
  refine Finset.sum_induction f BC ?_ ⟨measurable_const, .zero, 0, by simp⟩ h
  --> ⊢ ∀ (a b : E → ℝ), BC a → BC b → BC (a + b)
  rintro f g ⟨m,l,C,b⟩ ⟨n,k,B,c⟩
  --> h : ∀ i ∈ s, BC (f✝ i);  f g : E → ℝ;  m : Measurable f;  l : HasCompactSupport f;  C : ℝ
  --> b : ∀ (x : E), |f x| ≤ C;  n : Measurable g;  k : HasCompactSupport g;  B : ℝ
  --> c : ∀ (x : E), |g x| ≤ B  ⊢ BC (f + g)
  exact ⟨m.add n, l.add k, C+B, fun x => (abs_add_le _ _).trans (add_le_add (b x) (c x))⟩
lemma Test.bc (h : Test f) : BC f := ⟨h.c.measurable, h.k, h.k.exists_bound_of_continuous h.c⟩
end
lemma shellB {a : ℝ} (b) (h : 0<a) {f} (c : Continuous f) : BC (shell a b f) := by
  obtain ⟨C,H⟩ := (isCompact_closedBall (0:Space) b).exists_bound_of_continuousOn c.continuousOn
  --> C : ℝ;  H : ∀ x ∈ Metric.closedBall 0 b, ‖f x‖ ≤ C
  refine ⟨Measurable.indicator (by fun_prop) (measurable_norm measurableSet_Ioc), .intro (isCompact_closedBall 0 b) fun x hx => indicator_of_notMem (fun k => hx (by simpa using k.2)) _, |C|/a^2, fun x => ?_⟩
  --> x : Space  ⊢ |shell a b f x| ≤ |C| / a ^ 2
  simp only [shell, indicator]; split_ifs with k
  --> k : x ∈ Norm.norm ⁻¹' Ioc a b  ⊢ |f x / ‖x‖ ^ 2| ≤ |C| / a ^ 2
  · rw [abs_div, abs_pow, abs_norm]
    --> ⊢ |f x| / ‖x‖ ^ 2 ≤ |C| / a ^ 2
    exact div_le_div₀ (abs_nonneg _) ((H x (by simpa using k.2)).trans (le_abs_self _)) (by positivity) (pow_le_pow_left₀ h.le k.1.le 2)
  --> k : x ∉ Norm.norm ⁻¹' Ioc a b  ⊢ |0| ≤ |C| / a ^ 2
  · simp; /-> ⊢ 0 ≤ |C| / a ^ 2 -/ positivity
lemma shellI {a b : ℝ} (h : 0<a) (ab : a ≤ b) {f} (c : Continuous f) : ∫ x, shell a b f x = 4*π*∫ r in a..b, AS fun p => f (r•om p) := by
  have H f (c : Continuous f) (p : ∀ x, 0 ≤ f x) : ∫ x, shell a b f x = 4*π*∫ r in a..b, AS fun p => f (r•om p) := by
    have B := shellB b h c
    --> B : BC (shell a b f)
    have L := lof ab (f:=fun r => ∫ s in 0..π, ∫ t in -π..π, sin s*f (r•om (s,t))) (by fun_prop) fun r _ => lof pi_pos.le (by fun_prop) fun s hs => lof (a:= -π) (b:=π) (by linarith [pi_pos]) (by fun_prop) fun t _ => ⟨mul_nonneg (sin_pos_of_mem_Ioo hs).le (p _), rfl⟩
    --> L : 0 ≤ ∫ (x : ℝ) in a..b, ∫ (s : ℝ) in 0..π, ∫ (t : ℝ) in -π..π, sin s * f (x • om (s, t)) ∧ ∫⁻ (x : ℝ) in Ioo a b, ∫⁻ (x_1 : ℝ) in Ioo 0 π, ∫⁻ (x_2 : ℝ) in Ioo (-π) π, ENNReal.ofReal (sin x_1 * f (x • om (x_1, x_2))) = ENNReal.ofReal (∫ (x : ℝ) in a..b, ∫ (s : ℝ) in 0..π, ∫ (t : ℝ) in -π..π, sin s * f (x • om (s, t)))
    have e : 4*π*(∫ r in a..b, AS fun p => f (r•om p)) = ∫ r in a..b, ∫ s in 0..π, ∫ t in -π..π, sin s*f (r•om (s,t)) := by
      simp only [AS,AT,AC, ← mul_div_assoc, intervalIntegral.integral_div, intervalIntegral.integral_const_mul]; field_simp; /-> ⊢ 4 * ∫ (x : ℝ) in a..b, ∫ (x_1 : ℝ) in 0..π, sin x_1 * ∫ (x_2 : ℝ) in -π..π, f (x • om (x_1, x_2)) = (∫ (x : ℝ) in a..b, ∫ (x_1 : ℝ) in 0..π, sin x_1 * ∫ (x_2 : ℝ) in -π..π, f (x • om (x_1, x_2))) * 2 ^ 2 -/ ring
    rw [e, ← ENNReal.toReal_ofReal L.1, ← L.2, integral_eq_lintegral_of_nonneg_ae (f:=shell a b f) (.of_forall (indicator_nonneg fun x _ => div_nonneg (p x) (sq_nonneg _))) B.i.1, lsph _ B.1.ennreal_ofReal, setLIntegral_congr (Ioo_ae_eq_Ioc (a:=a) (b:=b)), ← lintegral_indicator measurableSet_Ioi, ← lintegral_indicator measurableSet_Ioc]
    --> ⊢ (∫⁻ (a_1 : ℝ), (Ioi 0).indicator (fun r => ∫⁻ (a_2 : ℝ) in Ioo 0 π, ∫⁻ (b_1 : ℝ) in Ioo (-π) π, ENNReal.ofReal (r ^ 2 * sin a_2) * ENNReal.ofReal (shell a b f (r • om (a_2, b_1)))) a_1).toReal = (∫⁻ (a_1 : ℝ), (Ioc a b).indicator (fun x => ∫⁻ (x_1 : ℝ) in Ioo 0 π, ∫⁻ (x_2 : ℝ) in Ioo (-π) π, ENNReal.ofReal (sin x_1 * f (x • om (x_1, x_2)))) a_1).toReal
    congr 2; ext r
    --> r : ℝ
    --> ⊢ (Ioi 0).indicator (fun r => ∫⁻ (a_1 : ℝ) in Ioo 0 π, ∫⁻ (b_1 : ℝ) in Ioo (-π) π, ENNReal.ofReal (r ^ 2 * sin a_1) * ENNReal.ofReal (shell a b f (r • om (a_1, b_1)))) r = (Ioc a b).indicator … r
    by_cases r0 : 0<r
    --> r0 : 0 < r
    · simp only [shell, indicator, mem_preimage, norm_smul, nom, mul_one, norm_of_nonneg r0.le, mem_Ioi, r0, if_true]
      --> ⊢ ∫⁻ (a_1 : ℝ) in Ioo 0 π, ∫⁻ (b_1 : ℝ) in Ioo (-π) π, ENNReal.ofReal (r ^ 2 * sin a_1) * ENNReal.ofReal (if r ∈ Ioc a b then f (r • om (a_1, b_1)) / r ^ 2 else 0) = if r ∈ Ioc a b then ∫⁻ (x : ℝ) in Ioo 0 π, ∫⁻ (x_1 : ℝ) in Ioo (-π) π, ENNReal.ofReal (sin x * f (r • om (x, x_1))) else 0
      split_ifs
      --> h✝ : r ∈ Ioc a b
      --> ⊢ ∫⁻ (a : ℝ) in Ioo 0 π, ∫⁻ (b : ℝ) in Ioo (-π) π, ENNReal.ofReal (r ^ 2 * sin a) * ENNReal.ofReal (f (r • om (a, b)) / r ^ 2) = …
      · refine lintegral_congr fun s => lintegral_congr fun t => ?_
        --> s t : ℝ
        --> ⊢ ENNReal.ofReal (r ^ 2 * sin s) * ENNReal.ofReal (f (r • om (s, t)) / r ^ 2) = ENNReal.ofReal (sin s * f (r • om (s, t)))
        rw [← ENNReal.ofReal_mul' (div_nonneg (p _) (sq_nonneg _))]; congr 1; /-> ⊢ r ^ 2 * sin s * (f (r • om (s, t)) / r ^ 2) = sin s * f (r • om (s, t)) -/ field_simp
      --> h✝ : r ∉ Ioc a b
      --> ⊢ ∫⁻ (a : ℝ) in Ioo 0 π, ∫⁻ (b : ℝ) in Ioo (-π) π, ENNReal.ofReal (r ^ 2 * sin a) * ENNReal.ofReal 0 = 0
      · simp
    --> r0 : ¬0 < r
    · rw [indicator_of_notMem (by exact r0), indicator_of_notMem (fun k => r0 (h.trans k.1))]
  have c1 : Continuous fun x => f x+|f x| := by fun_prop
  have h1 := H _ c1 fun x => by linarith [neg_abs_le (f x)]
  --> h1 : ∫ (x : Space), shell a b (fun x => f x + |f x|) x = 4 * π * ∫ (r : ℝ) in a..b, AS fun p => f (r • om p) + |f (r • om p)|
  have h2 := H _ c.abs fun x => abs_nonneg _
  --> h2 : ∫ (x : Space), shell a b (fun x => |f x|) x = 4 * π * ∫ (r : ℝ) in a..b, AS fun p => |f (r • om p)|
  have e x : shell a b (fun x => f x+|f x|) x = shell a b f x+shell a b (fun x => |f x|) x := by simp only [shell, add_div, indicator_add]
  have e2 (r:ℝ) := mS.add (fun p => f (r•om p)) (fun p => |f (r•om p)|) (by fun_prop) (by fun_prop)
  --> e2 : ∀ (r : ℝ), (AS fun x => f (r • om x) + |f (r • om x)|) = (AS fun p => f (r • om p)) + AS fun p => |f (r • om p)|
  simp only [e,e2] at h1
  --> h1 : ∫ (x : Space), shell a b f x + shell a b (fun x => |f x|) x = 4 * π * ∫ (r : ℝ) in a..b, (AS fun p => f (r • om p)) + AS fun p => |f (r • om p)|
  rw [integral_add (shellB b h c).i (shellB b h c.abs).i, intervalIntegral.integral_add (Continuous.intervalIntegrable (by fun_prop) _ _) (Continuous.intervalIntegrable (by fun_prop) _ _)] at h1
  --> h1 : (∫ (a_1 : Space), shell a b f a_1) + ∫ (a_1 : Space), shell a b (fun x => |f x|) a_1 = 4 * π * ((∫ (x : ℝ) in a..b, AS fun p => f (x • om p)) + ∫ (x : ℝ) in a..b, AS fun p => |f (x • om p)|)
  linarith
end S
end
noncomputable section
namespace S
open MeasureTheory Filter Topology Finset Function
variable {n up : ℕ} {U : Space → ℝ} {c : ℝ} {ψ : X (n+1) → ℝ}
def sp (i : Fin (n+1)) : Space × X n ≃ᵐ X (n+1) := (MeasurableEquiv.piFinSuccAbove (fun _ => Space) i).symm
lemma spm (i : Fin (n+1)) : MeasurePreserving (sp i) (volume.prod volume) volume := (volume_preserving_piFinSuccAbove (fun _ => Space) i).symm
lemma spe (i : Fin (n+1)) (p) : sp i p = i.insertNth p.1 p.2 := rfl
@[simp] lemma spi (i : Fin (n+1)) (p) : sp i p i = p.1 := by simp [spe]
@[simp] lemma spu (i : Fin (n+1)) (p z) : update (sp i p) i z = sp i (z,p.2) := by simp [spe]
lemma spI (i : Fin (n+1)) {f : X (n+1) → ℝ} : Integrable (fun p => f (sp i p)) (volume.prod volume) ↔ Integrable f := (spm i).integrable_comp_emb (sp i).measurableEmbedding
lemma slice (i : Fin (n+1)) {f : X (n+1) → ℝ} (h : Integrable f) (k : ∀ x, 0 ≤ ∫ z, f (update x i z)) : Pos f := by
  refine ⟨h,?_⟩
  --> ⊢ 0 ≤ ∫ (x : X (n + 1)), f x
  rw [← (spm i).integral_comp', integral_prod_symm _ ((spI i).2 h)]
  --> ⊢ 0 ≤ ∫ (y : X n) (x : Space), f ((sp i) (x, y))
  exact integral_nonneg fun y => by simpa using k (sp i (0,y))
lemma prodI (i : Fin (n+1)) (z) {a : Space → ℝ} (b : X (n+1) → ℝ) (h : Integrable a) (k : Integrable fun y => b (sp i (z,y))) :
    Integrable (fun x => a (x i)*b (update x i z)) ∧ ∫ x : X (n+1), a (x i)*b (update x i z) = (∫ x, a x)*∫ y, b (sp i (z,y)) := by
  rw [← spI i, ← (spm i).integral_comp']; simp only [spi,spu]
  --> ⊢ Integrable (fun p => a p.1 * b ((sp i) (z, p.2))) (volume.prod volume) ∧ ∫ (p : Space × X n), a p.1 * b ((sp i) (z, p.2)) ∂volume.prod volume = …
  exact ⟨h.mul_prod k, integral_prod_mul a fun y => b (sp i (z,y))⟩
def Vs (s : Finset (Fin n)) (U : Space → ℝ) (c : ℝ) (x : X n) := c+∑ a ∈ s, (1/2*∑ b ∈ s, 1/‖x a-x b‖+(-1)*U (x a))
def Vi (U : Space → ℝ) (i : Fin n) (x : X n) := ∑ j ∈ univ.erase i, 1/‖x i-x j‖+(-1)*U (x i)
lemma Vsp (i : Fin n) (x) : Vs univ U c x = Vi U i x+Vs (univ.erase i) U c x := by
  simp only [Vs, Vi, ← add_sum_erase univ _ (mem_univ i), mul_add, sum_add_distrib, ← mul_sum, sub_self, norm_zero, norm_sub_rev _ (x i)]; /-> ⊢ c + (1 / 2 * (1 / 0) + 1 / 2 * ∑ b ∈ univ.erase i, 1 / ‖x i - x b‖ + -1 * U (x i) + (1 / 2 * ∑ i_1 ∈ univ.erase i, 1 / ‖x i - x i_1‖ + 1 / 2 * ∑ i_1 ∈ univ.erase i, ∑ b ∈ univ.erase i, 1 / ‖x i_1 - x b‖ + -1 * ∑ i ∈ univ.erase i, U (x i))) = ∑ b ∈ univ.erase i, 1 / ‖x i - x b‖ + -1 * U (x i) + (c + (1 / 2 * ∑ i_1 ∈ univ.erase i, ∑ b ∈ univ.erase i, 1 / ‖x i_1 - x b‖ + -1 * ∑ i ∈ univ.erase i, U (x i))) -/ ring
lemma Vsy (σ : Equiv.Perm (Fin n)) (x) : Vs univ U c (x∘σ) = Vs univ U c x := by
  unfold Vs; congr 1
  --> ⊢ ∑ a, (1 / 2 * ∑ b, 1 / ‖(x ∘ ⇑σ) a - (x ∘ ⇑σ) b‖ + -1 * U ((x ∘ ⇑σ) a)) = ∑ a, (1 / 2 * ∑ b, 1 / ‖x a - x b‖ + -1 * U (x a))
  exact Fintype.sum_equiv σ _ _ fun a => by rw [← Equiv.sum_comp σ fun b => 1/‖x (σ a)-x b‖]; /-> a : Fin n  ⊢ … + -1 * U ((x ∘ ⇑σ) a) = 1 / 2 * ∑ i, 1 / ‖x (σ a) - x (σ i)‖ + -1 * U (x (σ a)) -/ rfl
lemma D_one {f : Space → ℝ} (h : Differentiable ℝ f) (i j : Fin n) (k x) : D (ee j k) (fun x => f (x i)) x = if j = i then D (ek k) f (x i) else 0 := by
  rw [D_aff h (fun x : X n => x i) (by fun_prop) (ee j k i) (fun _ => rfl)]
  split_ifs with e <;> simp [ee,e,D]
@[fun_prop] lemma cupd {E : Type} [NormedAddCommGroup E] [NormedSpace ℝ E] {m} {a : E → X n} {b : E → Space} (i) (h : ContDiff ℝ m a) (k : ContDiff ℝ m b) : ContDiff ℝ m fun x => update (a x) i (b x) := by
  refine contDiff_pi.2 fun j => ?_
  --> j : Fin n  ⊢ ContDiff ℝ m fun x => update (a x) i (b x) j
  simp only [update_apply]; split_ifs
  --> h✝ : j = i  ⊢ ContDiff ℝ m fun x => b x
  exacts [k, contDiff_pi.1 h j]
lemma bump (R : ℝ) {e : ℝ} (e0 : 0<e) : ∃ χ : Space → ℝ, Test χ ∧ (∀ z, χ z ≠ 0 → R ≤ ‖z‖) ∧ 0 < ∫ z, χ z^2 ∧ ∫ z, gr χ z ≤ e*∫ z, χ z^2 := by
  let b : ContDiffBump (0:Space) := ⟨1,2,by norm_num,by norm_num⟩
  have t : Test b := ⟨b.contDiff,b.hasCompactSupport⟩
  have p : 0 < ∫ z, b z^2 := integral_pos_of_integrable_nonneg_nonzero (x:=0) (t.c.pow 2) (by intg t) (fun _ => sq_nonneg _) (by rw [b.one_of_mem_closedBall (by simp [b])]; /-> ⊢ 1 ^ 2 ≠ 0 -/ simp)
  obtain ⟨u,u0,hu⟩ := exists_pos_mul_lt (mul_pos e0 p) (∫ z, gr b z)
  --> u : ℝ;  u0 : 0 < u;  hu : (∫ (z : Space), gr (↑b) z) * u < e * ∫ (z : Space), ↑b z ^ 2
  obtain ⟨s,s0,rfl⟩ : ∃ s > 0, s^2 = u := ⟨√u, by positivity, Real.sq_sqrt u0.le⟩
  obtain ⟨q,hq⟩ := NormedSpace.exists_lt_norm ℝ Space (s*R+2)
  --> q : Space;  hq : s * R + 2 < ‖q‖
  have I (f : Space → ℝ) : ∫ z, f (s•z-q) = (s^3)⁻¹*∫ z, f z := by
    rw [Measure.integral_comp_smul_of_nonneg volume (fun z => f (z-q)) s (hR:=s0.le), integral_sub_right_eq_self]; /-> ⊢ (s ^ Module.finrank ℝ Space)⁻¹ • ∫ (x : Space), f x = (s ^ 3)⁻¹ * ∫ (z : Space), f z -/ simp
  refine ⟨fun z => b (s•z-q), ⟨t.s.comp (by fun_prop), (t.k.comp_homeomorph (Homeomorph.subRight q)).comp_smul s0.ne'⟩, fun z hz => ?_, ?_, ?_⟩
  --> z : Space;  hz : (fun z => ↑b (s • z - q)) z ≠ 0  ⊢ R ≤ ‖z‖
  · have : s•z-q ∈ Metric.ball 0 2 := b.support_eq ▸ hz
    have h := norm_sub_norm_le q (s•z)
    --> h : ‖q‖ - ‖s • z‖ ≤ ‖q - s • z‖
    rw [norm_sub_rev, norm_smul, Real.norm_of_nonneg s0.le] at h
    --> h : ‖q‖ - s * ‖z‖ ≤ ‖s • z - q‖
    rw [mem_ball_zero_iff] at this
    --> this : ‖s • z - q‖ < 2
    exact le_of_mul_le_mul_left (by linarith) s0
  --> ⊢ 0 < ∫ (z : Space), (fun z => ↑b (s • z - q)) z ^ 2
  · rw [I fun z => b z^2]; /-> ⊢ 0 < (s ^ 3)⁻¹ * ∫ (z : Space), ↑b z ^ 2 -/ positivity
  --> ⊢ ∫ (z : Space), gr (fun z => ↑b (s • z - q)) z ≤ e * ∫ (z : Space), (fun z => ↑b (s • z - q)) z ^ 2
  · have this z : gr (fun z => b (s•z-q)) z = s^2*gr b (s•z-q) := by
      simp only [gr, mul_sum]; refine sum_congr rfl fun k _ => ?_
      --> k : Fin 3;  x✝ : k ∈ univ
      --> ⊢ D (ek k) (fun z => ↑b (s • z - q)) z ^ 2 = s ^ 2 * D (ek k) (↑b) (s • z - q) ^ 2
      rw [D_aff t.df (fun z => s•z-q) (by fun_prop) (s•ek k) (fun t => by module)]; /-> ⊢ D (s • ek k) (↑b) (s • z - q) ^ 2 = s ^ 2 * D (ek k) (↑b) (s • z - q) ^ 2 -/ simp [D,mul_pow]
    simp only [this]; rw [I fun z => b z^2, integral_const_mul, I]
    --> ⊢ s ^ 2 * ((s ^ 3)⁻¹ * ∫ (z : Space), gr (↑b) z) ≤ e * ((s ^ 3)⁻¹ * ∫ (z : Space), ↑b z ^ 2)
    linear_combination (s^3)⁻¹*hu.le
def kk (U : Space → ℝ) (c : ℝ) (ψ : X n → ℝ) (i x) := (∑ j ∈ univ.erase i, ∑ k, D (ee j k) ψ x^2)/2+Vs (univ.erase i) U c x*ψ x^2
lemma far {V : X n → ℝ} (k : Kato V) (sy : ∀ (σ : Equiv.Perm (Fin n)) x, V (x∘σ) = V x)
    (pos : ∀ f : TS n, Pauli up f.1 → 0 ≤ En V f.1) (f : TS n) (i : Fin n) (R : ℝ)
    (su : ∀ x, f.1 x ≠ 0 → R+1 ≤ ‖x i‖ ∧ ∀ j ≠ i, ‖x j‖ ≤ R)
    (pa : ∀ σ ∈ GG n up, σ i = i → ∀ x, f.1 (x∘σ) = sg σ*f.1 x) : 0 ≤ En V f.1 := by
  by_contra! ng
  --> ng : En V ↑f < 0  ⊢ False
  have H σ (a : σ ∈ GG n up) τ (b : τ ∈ GG n up) : inner ℝ (HH k (sg σ•act σ f)) (J (sg τ•act τ f)) = if σ i = τ i then En V f.1 else 0 := by
    rw [map_smul, map_smul, real_inner_smul_left, inner_smul_right, inn (Hae k _) (Jae _)]
    --> ⊢ sg σ * (sg τ * ∫ (x : X n), Hf V (↑(act σ f)) x * ↑(act τ f) x) = if σ i = τ i then En V ↑f else 0
    split_ifs with e
    --> e : σ i = τ i  ⊢ sg σ * (sg τ * ∫ (x : X n), Hf V (↑(act σ f)) x * ↑(act τ f) x) = En V ↑f
    · obtain ⟨ρ,rfl⟩ := mul_left_surjective σ τ
      --> ρ : Equiv.Perm (Fin n);  b : (fun x => σ * x) ρ ∈ GG n up;  e : σ i = ((fun x => σ * x) ρ) i
      --> ⊢ sg σ * (sg ((fun x => σ * x) ρ) * ∫ (x : X n), Hf V (↑(act σ f)) x * ↑(act ((fun x => σ * x) ρ) f) x) = En V ↑f
      have q x : (act (σ*ρ) f).1 x = sg ρ*f.1 (x∘σ) := pa ρ ((Gm a).1 b) (σ.injective e.symm) (x∘σ)
      have r x : Hf V (act σ f).1 x = Hf V f.1 (x∘σ) := by simp only [Hf, act, Lap_perm (tt f), sy]
      simp only [q,r, mul_left_comm _ (sg ρ), integral_const_mul, sgm]
      --> ⊢ sg ρ * (sg σ * (sg σ * sg ρ * ∫ (a : X n), Hf V (↑f) (a ∘ ⇑σ) * ↑f (a ∘ ⇑σ))) = En V ↑f
      rw [int_perm (fun x => Hf V f.1 x*f.1 x), ← HEn k, inn (Hae k _) (Jae _)]
      --> ⊢ sg ρ * (sg σ * (sg σ * sg ρ * ∫ (x : X n), Hf V (↑f) x * ↑f x)) = ∫ (x : X n), Hf V (↑f) x * ↑f x
      rcases sg2 σ with h|h <;> rcases sg2 ρ with l|l <;> simp [h,l]
    --> e : ¬σ i = τ i  ⊢ sg σ * (sg τ * ∫ (x : X n), Hf V (↑(act σ f)) x * ↑(act τ f) x) = 0
    · have this x : Hf V (act σ f).1 x*(act τ f).1 x = 0 := by
        by_cases z : (act τ f).1 x = 0
        --> z : ↑(act τ f) x = 0
        · simp [z]
        --> z : ¬↑(act τ f) x = 0
        have s : tsupport (act σ f).1 ⊆ {y | ‖y (τ i)‖ ≤ R} := closure_minimal (fun y hy => by simpa using (su _ hy).2 (σ.symm (τ i)) (by rwa [Ne, Equiv.symm_apply_eq, eq_comm])) (isClosed_le (by fun_prop) (by fun_prop))
        have := van (f:=(act σ f).1) (x:=x) fun h => by have := (su _ z).1.trans (s h); /-> h : x ∈ tsupport ↑(act σ f);  this : R + 1 ≤ R  ⊢ False -/ linarith
        --> this : ↑(act σ f) x = 0 ∧ (∀ (v : X n), D v (↑(act σ f)) x = 0) ∧ ∀ (u v : X n), D u (D v ↑(act σ f)) x = 0
        simp [Hf, Lap, this]
      simp only [this]; /-> ⊢ sg σ * (sg τ * ∫ (x : X n), 0) = 0 -/ simp
  have p := pos _ (pauliA f)
  --> p : 0 ≤ En V ↑(∑ σ ∈ GG n up, sg σ • act σ f)
  rw [← HEn k, map_sum, map_sum, sum_inner] at p
  --> p : 0 ≤ ∑ i ∈ GG n up, inner ℝ ((HH k) (sg i • act i f)) (∑ x ∈ GG n up, J (sg x • act x f))
  simp only [inner_sum] at p
  --> p : 0 ≤ ∑ x ∈ GG n up, ∑ i ∈ GG n up, inner ℝ ((HH k) (sg x • act x f)) (J (sg i • act i f))
  rw [sum_congr rfl fun σ a => sum_congr rfl (H σ a), ← sum_product'] at p
  --> p : 0 ≤ ∑ x ∈ GG n up ×ˢ GG n up, if x.1 i = x.2 i then En V ↑f else 0
  exact p.not_gt (sum_neg' (fun _ _ => by split_ifs <;> linarith) ⟨(1,1), by simp [G1], by simpa⟩)
lemma Kslice (k : Kato (Vs (univ : Finset (Fin (n+1))) U c)) (U0 : ∀ z, 0 ≤ U z)
    (pos : ∀ f : TS (n+1), Pauli up f.1 → 0 ≤ En (Vs univ U c) f.1) (t : Test ψ) (p : Pauli up ψ) (i z)
    (I : Integrable fun y => kk U c ψ i (sp i (z,y))) (I2 : Integrable fun y => ψ (sp i (z,y))^2) : 0 ≤ ∫ y, kk U c ψ i (sp i (z,y)) := by
  by_contra! ng
  --> ng : ∫ (y : X n), kk U c ψ i ((sp i) (z, y)) < 0  ⊢ False
  obtain ⟨e,e0,he⟩ := exists_pos_mul_lt (neg_pos.2 ng) ((n+1/2)*∫ y, ψ (sp i (z,y))^2)
  --> e : ℝ;  e0 : 0 < e
  --> he : ((↑n + 1 / 2) * ∫ (y : X n), ψ ((sp i) (z, y)) ^ 2) * e < -∫ (y : X n), kk U c ψ i ((sp i) (z, y))
  obtain ⟨R,R0,hR⟩ := t.k.isCompact.isBounded.exists_pos_norm_le
  --> R : ℝ;  R0 : R > 0;  hR : ∀ x ∈ tsupport ψ, ‖x‖ ≤ R
  obtain ⟨χ,s,s1,s2,s3⟩ := bump (R+1+1/e) e0
  --> χ : Space → ℝ;  s : Test χ;  s1 : ∀ (z : Space), χ z ≠ 0 → R + 1 + 1 / e ≤ ‖z‖
  --> s2 : 0 < ∫ (z : Space), χ z ^ 2;  s3 : ∫ (z : Space), gr χ z ≤ e * ∫ (z : Space), χ z ^ 2
  obtain ⟨R',R1,hR'⟩ := s.k.isCompact.isBounded.exists_pos_norm_le
  --> R' : ℝ;  R1 : R' > 0;  hR' : ∀ x ∈ tsupport χ, ‖x‖ ≤ R'
  have e1 : 0 < 1/e := by positivity
  let f (x : X (n+1)) := χ (x i)*ψ (update x i z)
  have su x (h : f x ≠ 0) j (e : j ≠ i) : ‖x j‖ ≤ R := by
    simpa [e] using (norm_le_pi_norm _ j).trans (hR _ (subset_tsupport _ (right_ne_zero_of_mul h)))
  have cu : ContDiff ℝ (⊤:ℕ∞) fun x : X (n+1) => update x i z := cupd i contDiff_id contDiff_const
  have du := cu.differentiable (by simp)
  --> du : Differentiable ℝ fun x => update x i z
  have tf : Test f := ⟨(s.s.comp (contDiff_apply ℝ Space i)).mul (t.s.comp cu), .of_support_subset_isCompact (isCompact_closedBall 0 (R+R')) fun x h => by
    --> x : X (n + 1);  h : x ∈ support f  ⊢ x ∈ Metric.closedBall 0 (R + R')
    rw [mem_closedBall_zero_iff, pi_norm_le_iff_of_nonneg (by positivity)]; intro j
    --> j : Fin (n + 1)  ⊢ ‖x j‖ ≤ R + R'
    by_cases e : j = i
    --> e0 : 0 < e✝
    --> he : ((↑n + 1 / 2) * ∫ (y : X n), ψ ((sp i) (z, y)) ^ 2) * e✝ < -∫ (y : X n), kk U c ψ i ((sp i) (z, y))
    --> s1 : ∀ (z : Space), χ z ≠ 0 → R + 1 + 1 / e✝ ≤ ‖z‖
    --> s3 : ∫ (z : Space), gr χ z ≤ e✝ * ∫ (z : Space), χ z ^ 2;  e1 : 0 < 1 / e✝;  e : j = i
    · rw [e]; /-> ⊢ ‖x i‖ ≤ R + R' -/ linarith [hR' _ (subset_tsupport _ (left_ne_zero_of_mul h))]
    --> e0 : 0 < e✝
    --> he : ((↑n + 1 / 2) * ∫ (y : X n), ψ ((sp i) (z, y)) ^ 2) * e✝ < -∫ (y : X n), kk U c ψ i ((sp i) (z, y))
    --> s1 : ∀ (z : Space), χ z ≠ 0 → R + 1 + 1 / e✝ ≤ ‖z‖
    --> s3 : ∫ (z : Space), gr χ z ≤ e✝ * ∫ (z : Space), χ z ^ 2;  e1 : 0 < 1 / e✝;  e : ¬j = i
    · linarith [su x h j e]⟩
  have P : 0 ≤ En _ f := far k Vsy pos ⟨f,tf⟩ i R (fun x h => ⟨by linarith [s1 _ (left_ne_zero_of_mul h)], su x h⟩) (fun σ a b x => by
    --> σ : Equiv.Perm (Fin (n + 1));  a : σ ∈ GG (n + 1) up;  b : σ i = i;  x : Fin (n + 1) → Space
    --> ⊢ ↑⟨f, tf⟩ (x ∘ ⇑σ) = sg σ * ↑⟨f, tf⟩ x
    have : update (x∘σ) i z = update x i z∘σ := by rw [← update_comp_eq_of_injective _ σ.injective, b]
    simp only [f, this, pauliG p a, comp_apply, b]; /-> ⊢ χ (x i) * (sg σ * ψ (update x i z)) = sg σ * (χ (x i) * ψ (update x i z)) -/ ring)
  --> P : 0 ≤ En (Vs univ U c) f
  have Df j l x : D (ee j l) f x = if j = i then D (ek l) χ (x i)*ψ (update x i z) else χ (x i)*D (ee j l) ψ (update x i z) := by
    rw [D_mul (f:=fun x : X (n+1) => χ (x i)) (g:=fun x => ψ (update x i z)) (s.df.comp (by fun_prop)) (t.df.comp du), D_one s.df,
      D_aff t.df _ du (if j = i then 0 else ee j l) (fun t => by
        --> t : ℝ  ⊢ update (x + t • ee j l) i z = update x i z + t • if j = i then 0 else ee j l
        ext1 a; /-> a : Fin (n + 1)  ⊢ update (x + t • ee j l) i z a = (update x i z + t • if j = i then 0 else ee j l) a -/ by_cases h : j = i <;> by_cases g : a = i <;> simp [ee,h,g])]
    --> ⊢ (if j = i then D (ek l) χ (x i) else 0) * ψ (update x i z) + χ (x i) * D (if j = i then 0 else ee j l) ψ (update x i z) = …
    split_ifs <;> simp [D]
  obtain ⟨a1,a2⟩ := prodI i z (a:=gr χ) (ψ · ^2) (by unfold gr; intg s) I2
  --> a1 : Integrable (fun x => gr χ (x i) * ψ (update x i z) ^ 2) volume
  --> a2 : ∫ (x : X (n + 1)), gr χ (x i) * ψ (update x i z) ^ 2 = (∫ (x : Space), gr χ x) * ∫ (y : X n), ψ ((sp i) (z, y)) ^ 2
  obtain ⟨b1,b2⟩ := prodI i z (a:=(χ · ^2)) (ψ · ^2) (by intg s) I2
  --> b1 : Integrable (fun x => χ (x i) ^ 2 * ψ (update x i z) ^ 2) volume
  --> b2 : ∫ (x : X (n + 1)), χ (x i) ^ 2 * ψ (update x i z) ^ 2 = (∫ (x : Space), χ x ^ 2) * ∫ (y : X n), ψ ((sp i) (z, y)) ^ 2
  obtain ⟨c1,c2⟩ := prodI i z (a:=(χ · ^2)) (kk U c ψ i) (by intg s) I
  --> c1 : Integrable (fun x => χ (x i) ^ 2 * kk U c ψ i (update x i z)) volume
  --> c2 : ∫ (x : X (n + 1)), χ (x i) ^ 2 * kk U c ψ i (update x i z) = (∫ (x : Space), χ x ^ 2) * ∫ (y : X n), kk U c ψ i ((sp i) (z, y))
  have d1 : Integrable fun x => ∑ j, ∑ l, D (ee j l) f x^2 := by clear_value f; intg tf
  have ab := (a1.div_const 2).fun_add (b1.const_mul (n*e))
  --> ab : Integrable (fun i_1 => gr χ (i_1 i) * ψ (update i_1 i z) ^ 2 / 2 + ↑n * e * (χ (i_1 i) ^ 2 * ψ (update i_1 i z) ^ 2)) volume
  have M := integral_mono ((d1.div_const 2).fun_add (k.i tf)) (ab.fun_add c1) (fun x => by
    --> x : X (n + 1)
    --> ⊢ (∑ j, ∑ l, D (ee j l) f x ^ 2) / 2 + Vs univ U c x * f x ^ 2 ≤ gr χ (x i) * ψ (update x i z) ^ 2 / 2 + ↑n * e * (χ (x i) ^ 2 * ψ (update x i z) ^ 2) + χ (x i) ^ 2 * kk U c ψ i (update x i z)
    have v : Vi U i x*f x^2 ≤ n*e*f x^2 := by
      by_cases h : f x = 0
      --> h : f x = 0
      · simp [h]
      --> h : ¬f x = 0
      gcongr
      --> ⊢ Vi U i x ≤ ↑n * e
      have := sum_le_card_nsmul (univ.erase i) (fun j => 1/‖x i-x j‖) e fun j hj => by
        --> j : Fin (n + 1);  hj : j ∈ univ.erase i  ⊢ 1 / ‖x i - x j‖ ≤ e
        have : 1/e ≤ ‖x i-x j‖ := by linarith [su x h j (ne_of_mem_erase hj), s1 _ (left_ne_zero_of_mul h), norm_sub_norm_le (x i) (x j)]
        exact (one_div_le (by linarith) e0).2 this
      --> this : ∑ j ∈ univ.erase i, 1 / ‖x i - x j‖ ≤ #(univ.erase i) • e
      rw [show #(univ.erase i) = n by simp, nsmul_eq_mul] at this
      --> this : ∑ j ∈ univ.erase i, 1 / ‖x i - x j‖ ≤ ↑n * e
      unfold Vi; /-> ⊢ ∑ j ∈ univ.erase i, 1 / ‖x i - x j‖ + -1 * U (x i) ≤ ↑n * e -/ linarith [U0 (x i)]
    have w : ∑ j ∈ univ.erase i, ∑ l, D (ee j l) f x^2 = χ (x i)^2*∑ j ∈ univ.erase i, ∑ l, D (ee j l) ψ (update x i z)^2 := by
      simp only [mul_sum]; /-> ⊢ … = ∑ x_1 ∈ univ.erase i, ∑ i_1, χ (x i) ^ 2 * D (ee x_1 i_1) ψ (update x i z) ^ 2 -/ exact sum_congr rfl fun j h => by simp [Df, ne_of_mem_erase h, mul_pow]
    have r : Vs (univ.erase i) U c (update x i z) = Vs (univ.erase i) U c x := by
      unfold Vs; congr 1; refine sum_congr rfl fun a h => ?_
      --> a : Fin (n + 1);  h : a ∈ univ.erase i
      --> ⊢ 1 / 2 * ∑ b ∈ univ.erase i, 1 / ‖update x i z a - update x i z b‖ + -1 * U (update x i z a) = 1 / 2 * ∑ b ∈ univ.erase i, 1 / ‖x a - x b‖ + -1 * U (x a)
      rw [update_of_ne (ne_of_mem_erase h)]; congr 2
      --> ⊢ ∑ b ∈ univ.erase i, 1 / ‖x a - update x i z b‖ = ∑ b ∈ univ.erase i, 1 / ‖x a - x b‖
      exact sum_congr rfl fun b h => by rw [update_of_ne (ne_of_mem_erase h)]
    dsimp only; rw [← add_sum_erase univ _ (mem_univ i), w, Vsp i]
    --> ⊢ (∑ l, D (ee i l) f x ^ 2 + χ (x i) ^ 2 * ∑ j ∈ univ.erase i, ∑ l, D (ee j l) ψ (update x i z) ^ 2) / 2 + (Vi U i x + Vs (univ.erase i) U c x) * f x ^ 2 ≤ …
    simp only [Df, if_true, mul_pow, ← sum_mul, kk, r, gr]
    --> ⊢ ((∑ i_1, D (ek i_1) χ (x i) ^ 2) * ψ (update x i z) ^ 2 + …) / 2 + … ≤ (∑ k, D (ek k) χ (x i) ^ 2) * ψ (update x i z) ^ 2 / 2 + … + χ (x i) ^ 2 * ((∑ j ∈ univ.erase i, ∑ l, D (ee j l) ψ (update x i z) ^ 2) / 2 + Vs (univ.erase i) U c x * ψ (update x i z) ^ 2)
    simp only [f] at v ⊢; /-> v : Vi U i x * (χ (x i) * ψ (update x i z)) ^ 2 ≤ ↑n * e * (χ (x i) * ψ (update x i z)) ^ 2  ⊢ … + … * (χ (x i) * ψ (update x i z)) ^ 2 ≤ … -/ linarith)
  --> M : ∫ (x : X (n + 1)), (∑ j, ∑ l, D (ee j l) f x ^ 2) / 2 + Vs univ U c x * f x ^ 2 ≤ ∫ (x : X (n + 1)), gr χ (x i) * ψ (update x i z) ^ 2 / 2 + ↑n * e * (χ (x i) ^ 2 * ψ (update x i z) ^ 2) + χ (x i) ^ 2 * kk U c ψ i (update x i z)
  rw [integral_add (d1.div_const 2) (k.i tf), integral_add ab c1, integral_add (a1.div_const 2) (b1.const_mul _), integral_div, integral_div, integral_const_mul, a2,b2,c2] at M
  --> M : (∫ (a : X (n + 1)), ∑ j, ∑ l, D (ee j l) f a ^ 2) / 2 + ∫ (a : X (n + 1)), Vs univ U c a * f a ^ 2 ≤ ((∫ (x : Space), gr χ x) * ∫ (y : X n), ψ ((sp i) (z, y)) ^ 2) / 2 + ↑n * e * ((∫ (x : Space), χ x ^ 2) * ∫ (y : X n), ψ ((sp i) (z, y)) ^ 2) + (∫ (x : Space), χ x ^ 2) * ∫ (y : X n), kk U c ψ i ((sp i) (z, y))
  have q : 0 ≤ ∫ y, ψ (sp i (z,y))^2 := by positivity
  unfold En TT at P
  --> P : 0 ≤ (∫ (x : X (n + 1)), ∑ i, ∑ k, D (ee i k) f x ^ 2) / 2 + ∫ (x : X (n + 1)), Vs univ U c x * f x ^ 2
  linarith [mul_le_mul_of_nonneg_right s3 q, mul_lt_mul_of_pos_left he s2]
lemma Kpos (k : Kato (Vs (univ : Finset (Fin (n+1))) U c)) (U0 : ∀ z, 0 ≤ U z)
    (pos : ∀ f : TS (n+1), Pauli up f.1 → 0 ≤ En (Vs univ U c) f.1) (t : Test ψ) (p : Pauli up ψ) (i : Fin (n+1))
    (li : LocallyIntegrable (Vs (univ.erase i) U c)) {w : Space → ℝ} (cw : Continuous w) (w0 : ∀ z, 0 ≤ w z) : Pos fun x => w (x i)*kk U c ψ i x := by
  have I (w : Space → ℝ) (cw : Continuous w) : Integrable fun x => w (x i)*kk U c ψ i x := by
    have a : Integrable fun x => w (x i)*(∑ j ∈ univ.erase i, ∑ k, D (ee j k) ψ x^2)/2 := by intg t
    exact (a.fun_add (limul li (f:=fun x => w (x i)*ψ x^2) (by cont t) (by csup t))).congr (.of_forall fun x => by simp only [kk]; /-> x : X (n + 1)  ⊢ (w (x i) * ∑ j ∈ univ.erase i, ∑ k, D (ee j k) ψ x ^ 2) / 2 + Vs (univ.erase i) U c x * (w (x i) * ψ x ^ 2) = w (x i) * ((∑ j ∈ univ.erase i, ∑ k, D (ee j k) ψ x ^ 2) / 2 + Vs (univ.erase i) U c x * ψ x ^ 2) -/ ring)
  have a : Integrable (kk U c ψ i) := by simpa using I 1 continuous_const
  refine ⟨I w cw, ?_⟩
  --> ⊢ 0 ≤ ∫ (x : X (n + 1)), (fun x => w (x i) * kk U c ψ i x) x
  rw [← (spm i).integral_comp', integral_prod _ ((spI i).2 (I w cw))]
  --> ⊢ 0 ≤ ∫ (x : Space) (y : X n), w ((sp i) (x, y) i) * kk U c ψ i ((sp i) (x, y))
  apply integral_nonneg_of_ae
  --> ⊢ 0 ≤ᵐ[volume] fun x => ∫ (y : X n), w ((sp i) (x, y) i) * kk U c ψ i ((sp i) (x, y))
  filter_upwards [((spI i).2 a).prod_right_ae, ((spI i).2 t.l2.integrable_sq).prod_right_ae] with z a b
  --> z : Space;  a : Integrable (fun y => kk U c ψ i ((sp i) (z, y))) volume
  --> b : Integrable (fun y => ψ ((sp i) (z, y)) ^ 2) volume
  --> ⊢ 0 z ≤ ∫ (y : X n), w ((sp i) (z, y) i) * kk U c ψ i ((sp i) (z, y))
  simp only [spi, integral_const_mul]
  --> ⊢ 0 z ≤ w z * ∫ (a : X n), kk U c ψ i ((sp i) (z, a))
  exact mul_nonneg (w0 z) (Kslice k U0 pos t p i z a b)
def pr (i : Fin n) : X n →L[ℝ] Space := ContinuousLinearMap.proj i
@[simp] lemma pra (i : Fin n) (x) : pr i x = x i := rfl
lemma kato1 (i : Fin n) (p) : Kato fun x => 1/‖x i-p‖ := Kato.coul (pr i) p i (by simp [ee])
lemma katoV (h : ∀ i : Fin n, Kato fun x => U (x i)) : Kato (Vs (univ : Finset (Fin n)) U c) := by
  refine (Kato.const c).add (.sum _ fun a => .add (.mul (.sum _ fun b => ?_) _) ((h a).mul _))
  --> a b : Fin n  ⊢ Kato fun x => 1 / ‖x a - x b‖
  by_cases e : a = b
  --> e : a = b
  · simpa [e] using Kato.const 0
  --> e : ¬a = b
  · simpa using Kato.coul (pr a-pr b) 0 a (by simp [ee,e])
lemma wd1 (i a : Fin n) (p k) : WD (ee i k) (fun x => 1/‖x a-p‖) (fun x => if a = i then -(x a-p) k/‖x a-p‖^3 else 0) :=
  (WD.coul (pr a) p (ee a) (by simp [ee]) _).eq (fun _ => rfl) fun x => by split_ifs with e <;> simp [ee,e]
lemma wdV {U' : Space → ℝ} (i : Fin n) (k) (h : ∀ a, WD (ee i k) (fun x => U (x a)) (fun x => if a = i then U' (x a) else 0)) :
    WD (ee i k) (Vs (univ.erase i) U c) (fun _ => 0) ∧ WD (ee i k) (Vs univ U c) (fun x => -(∑ j ∈ univ.erase i, (x i-x j) k/‖x i-x j‖^3+U' (x i))) := by
  have C (a b : Fin n) (e : a ≠ b) := WD.coul (pr a-pr b) 0 (ee a) (by simp [ee,e]) (ee i k)
  --> C : ∀ (a b : Fin n), a ≠ b → WD (ee i k) (fun x => 1 / ‖(pr a - pr b) x - 0‖) fun x => -inner ℝ ((pr a - pr b) x - 0) ((pr a - pr b) (ee i k)) / ‖(pr a - pr b) x - 0‖ ^ 3
  have A a (ha : a ∈ univ.erase i) b (hb : b ∈ univ.erase i) : WD (ee i k) (fun x => 1/‖x a-x b‖) (fun _ => 0) := by
    by_cases e : a = b
    --> e : a = b
    · simpa [e] using WD.const 0
    --> e : ¬a = b
    · exact (C a b e).eq (by simp) (by simp [ee, ne_of_mem_erase ha, ne_of_mem_erase hb])
  --> A : ∀ a ∈ univ.erase i, ∀ b ∈ univ.erase i, WD (ee i k) (fun x => 1 / ‖x a - x b‖) fun x => 0
  have B : WD (ee i k) (Vs (univ.erase i) U c) (fun _ => 0) :=
    ((WD.const c).add (.sum _ fun a ha => ((WD.sum _ (A a ha)).mul (1/2)).add ((h a).mul (-1)))).eq (fun _ => rfl) (by simp)
  --> B : WD (ee i k) (Vs (univ.erase i) U c) fun x => 0
  have F j (hj : j ∈ univ.erase i) : WD (ee i k) (fun x => 1/‖x i-x j‖) (fun x => -(x i-x j) k/‖x i-x j‖^3) :=
    (C i j (ne_of_mem_erase hj).symm).eq (by simp) (by simp [ee, ne_of_mem_erase hj])
  exact ⟨B, (((WD.sum _ F).add ((h i).mul (-1))).add B).eq (fun x => (Vsp i x).symm) fun x => by simp only [neg_div, sum_neg_distrib, if_true]; /-> x : X n  ⊢ -∑ x_1 ∈ univ.erase i, (x i - x x_1).ofLp k / ‖x i - x x_1‖ ^ 3 + -1 * U' (x i) + 0 = -(∑ x_1 ∈ univ.erase i, (x i - x x_1).ofLp k / ‖x i - x x_1‖ ^ 3 + U' (x i)) -/ ring⟩
lemma Dcomm (t : Test ψ) (u v x) : D u (D v ψ) x = D v (D u ψ) x := by
  have d : DifferentiableAt ℝ (fderiv ℝ ψ) x := (t.s.fderiv_right (m:=(⊤:ℕ∞)) (by simp)).differentiable (by simp) x
  unfold D; simp only [fderiv_clm_apply d (differentiableAt_const _)]
  --> ⊢ (fderiv ℝ ψ x ∘SL fderiv ℝ (fun x => v) x + (fderiv ℝ (fderiv ℝ ψ) x).flip v) u = (fderiv ℝ ψ x ∘SL fderiv ℝ (fun x => u) x + (fderiv ℝ (fderiv ℝ ψ) x).flip u) v
  simpa using second_derivative_symmetric (fun y => (t.df y).hasFDerivAt) d.hasFDerivAt u v
def MM (F : Fin 3 → Space → ℝ) (m : Space → ℝ) (ψ : X n → ℝ) (i) (x : X n) := 2*∑ k, F k (x i)*D (ee i k) ψ x+m (x i)*ψ x
def Q1 (F U' : Fin 3 → Space → ℝ) (m w U : Space → ℝ) (z : Space) (u : ℝ) (d : Fin 3 → ℝ) :=
  ∑ l, d l*(∑ k, D (ek l) (F k) z*d k+D (ek l) m z*u/2)+w z/2*∑ l, d l^2+(∑ k, F k z*U' k z-w z*U z)*u^2
def K2 (F : Fin 3 → Space → ℝ) (w : Space → ℝ) (x y : Space) := w x*(1/‖x-y‖)+∑ k, F k x*((x-y) k/‖x-y‖^3)
lemma virial {F U' : Fin 3 → Space → ℝ} {m w : Space → ℝ} (cF : ∀ k, ContDiff ℝ 1 (F k)) (cm : ContDiff ℝ 1 m)
    (dv : ∀ z, m z = ∑ k, D (ek k) (F k) z+w z) (t : Test ψ) (i : Fin (n+1))
    (h : ∀ k a, WD (ee i k) (fun x => U (x a)) (fun x => if a = i then U' k (x a) else 0))
    (K : Pos fun x => w (x i)*kk U c ψ i x) :
    Pos fun x => Hf (Vs univ U c) ψ x*MM F m ψ i x-Q1 F U' m w U (x i) (ψ x) (fun k => D (ee i k) ψ x)-(∑ j ∈ univ.erase i, K2 F w (x i) (x j))*ψ x^2 := by
  have c1 k : ContDiff ℝ 1 fun x : X (n+1) => F k (x i) := by fun_prop
  have c2 : ContDiff ℝ 1 fun x : X (n+1) => m (x i) := by fun_prop
  have A j l : Pos fun x => D (ee j l) (D (ee j l) ψ) x*(-MM F m ψ i x/2)-D (ee j l) ψ x^2*(w (x i)/2)-if j = i then D (ee j l) ψ x*(∑ k, D (ek l) (F k) (x i)*D (ee i k) ψ x+D (ek l) m (x i)*ψ x/2) else 0 := by
    refine ((Pos.all fun k => (pos3 (c1 k) (t.d (ee j l)) (t.d (ee i k)) (ee j l) (-1)).add (pos3 (c1 k) (t.d (ee j l)) (t.d (ee j l)) (ee i k) (1/2))).add (pos3 c2 (t.d (ee j l)) t (ee j l) (-1/2))).eq fun x => ?_
    --> x : X (n + 1)  ⊢ (long)
    simp only [D_one (df1 (cF _)), D_one (df1 cm), MM, Fin.sum_univ_three, if_true, dv (x i)]
    rw [Dcomm t (ee i 0), Dcomm t (ee i 1), Dcomm t (ee i 2)]
    split_ifs <;> ring
  refine (((Pos.all fun j => Pos.all (A j)).add (Pos.all fun k => (wdV (c:=c) i k (h k)).2.pos (c1 k) t)).add K).eq fun x => ?_
  --> x : X (n + 1)  ⊢ (long)
  simp only [sum_sub_distrib, ← sum_mul, sum_ite_irrel, sum_const_zero, sum_ite_eq', mem_univ, if_true]
  rw [kk, sum_erase_eq_sub (f:=fun j => ∑ k, D (ee j k) ψ x^2) (mem_univ i)]
  simp only [Hf, Lap, MM, Q1, K2, Fin.sum_univ_three, D_one (df1 (cF _)), if_true, dv (x i), Vsp i x, Vi, sum_add_distrib, ← mul_sum]
  ring
def II (f : Space → ℝ) (ψ : X n → ℝ) (i) (x : X n) := ∫ z, f z*ψ (update x i z)
def PP (f : Space → ℝ) (ψ : X n → ℝ) (i) (x : X n) := f (x i)*II f ψ i x
variable {f : Space → ℝ}
lemma PPu (i x z) : PP f ψ i (update x i z) = II f ψ i x*f z := by simp [PP,II,mul_comm]
lemma PPi (i x) : ∫ z, PP f ψ i (update x i z)*ψ (update x i z) = II f ψ i x^2 := by
  simp only [PPu, mul_assoc, integral_const_mul, sq]; /-> ⊢ II f ψ i x * ∫ (a : Space), f a * ψ (update x i a) = II f ψ i x * II f ψ i x -/ rfl
lemma PPb (b : BC f) (t : Test ψ) (i) : BC (PP f ψ i) := by
  obtain ⟨C,hC⟩ := t.bc.2.2
  --> C : ℝ;  hC : ∀ (x : X (n + 1)), |ψ x| ≤ C
  obtain ⟨B,hB⟩ := b.2.2
  --> B : ℝ;  hB : ∀ (x : Space), |f x| ≤ B
  have m := b.1; have := t.c
  --> m : Measurable f;  this : Continuous ψ
  obtain ⟨R,R0,hR⟩ := t.k.isCompact.isBounded.exists_pos_norm_le
  --> R : ℝ;  R0 : R > 0;  hR : ∀ x ∈ tsupport ψ, ‖x‖ ≤ R
  obtain ⟨R',R1,hR'⟩ := b.2.1.isCompact.isBounded.exists_pos_norm_le
  --> R' : ℝ;  R1 : R' > 0;  hR' : ∀ x ∈ tsupport f, ‖x‖ ≤ R'
  have bd x z : ‖f z*ψ (update x i z)‖ ≤ ‖f z‖*C := by rw [norm_mul]; gcongr; /-> ⊢ ‖ψ (update x i z)‖ ≤ C -/ exact hC _
  have cI : Continuous (II f ψ i) := continuous_of_dominated (fun x => Measurable.aestronglyMeasurable (by fun_prop)) (fun x => .of_forall (bd x)) (b.i.norm.mul_const C) (.of_forall fun z => by fun_prop)
  refine ⟨by unfold PP; fun_prop, .of_support_subset_isCompact (isCompact_closedBall 0 (R+R')) fun x h => ?_, B*∫ z, ‖f z‖*C, fun x => ?_⟩
  --> x : X (n + 1);  h : x ∈ support (PP f ψ i)  ⊢ x ∈ Metric.closedBall 0 (R + R')
  · rw [mem_closedBall_zero_iff, pi_norm_le_iff_of_nonneg (by positivity)]; intro j
    --> j : Fin (n + 1)  ⊢ ‖x j‖ ≤ R + R'
    by_cases e : j = i
    --> e : j = i
    · rw [e]; linarith [hR' _ (subset_tsupport _ (left_ne_zero_of_mul h))]
    --> e : ¬j = i
    · obtain ⟨z,hz⟩ := exists_ne_zero_of_integral_ne_zero (right_ne_zero_of_mul h)
      --> z : Space;  hz : f z * ψ (update x i z) ≠ 0
      have := (norm_le_pi_norm _ j).trans (hR _ (subset_tsupport _ (right_ne_zero_of_mul hz)))
      --> this : ‖update x i z j‖ ≤ R
      rw [update_of_ne e] at this; /-> this : ‖x j‖ ≤ R -/ linarith
  --> x : X (n + 1)  ⊢ |PP f ψ i x| ≤ B * ∫ (z : Space), ‖f z‖ * C
  · exact norm_mul_le_of_le (α:=ℝ) (hB _) (norm_integral_le_of_norm_le (b.i.norm.mul_const C) (.of_forall (bd x)))
lemma BC.sl (b : BC ψ) (i x) : BC fun z => ψ (update x i z) :=
  ⟨b.1.comp (measurable_update x), b.2.1.comp_isClosedEmbedding (isClosedEmbedding_update x i), b.2.2.imp fun _ h _ => h _⟩
lemma pauli1 (b : BC f) (t : Test ψ) (s : Finset (Fin (n+1))) (p : ∀ i ∈ s, ∀ j ∈ s, i ≠ j → ∀ x, ψ (x∘Equiv.swap i j) = -ψ x) {L : ℝ} (L0 : 0<L) (hL : ∫ z, f z*f z ≤ L) :
    Pos fun x => L*ψ x^2-∑ i ∈ s, PP f ψ i x*ψ x := by
  have B := PPb b t
  --> B : ∀ (i : Fin (n + 1)), BC (PP f ψ i)
  have A i (hi : i ∈ s) j (hj : j ∈ s) : Pos fun x => (if i = j then L*(PP f ψ i x*ψ x) else 0)-PP f ψ i x*PP f ψ j x := by
    split_ifs with e
    --> e : i = j  ⊢ Pos fun x => L * (PP f ψ i x * ψ x) - PP f ψ i x * PP f ψ j x
    · subst e
      --> hj : i ∈ s  ⊢ Pos fun x => L * (PP f ψ i x * ψ x) - PP f ψ i x * PP f ψ i x
      refine slice i ((((B i).mul t.bc).i.const_mul L).sub ((B i).mul (B i)).i) fun x => ?_
      --> x : Fin (n + 1) → Space
      --> ⊢ 0 ≤ ∫ (z : Space), L * (PP f ψ i (update x i z) * ψ (update x i z)) - PP f ψ i (update x i z) * PP f ψ i (update x i z)
      rw [integral_sub ((((B i).mul t.bc).sl i x).i.const_mul L) (((B i).mul (B i)).sl i x).i, integral_const_mul, PPi]
      --> ⊢ 0 ≤ L * II f ψ i x ^ 2 - ∫ (a : Space), PP f ψ i (update x i a) * PP f ψ i (update x i a)
      simp only [PPu, mul_mul_mul_comm _ (f _), integral_const_mul]
      --> ⊢ 0 ≤ L * II f ψ i x ^ 2 - II f ψ i x * II f ψ i x * ∫ (a : Space), f a * f a
      linear_combination II f ψ i x^2*hL
    --> e : ¬i = j  ⊢ Pos fun x => 0 - PP f ψ i x * PP f ψ j x
    · simp only [zero_sub]
      --> ⊢ Pos fun x => -(PP f ψ i x * PP f ψ j x)
      refine slice i ((B i).mul (B j)).i.neg fun x => ?_
      --> x : Fin (n + 1) → Space  ⊢ 0 ≤ ∫ (z : Space), -(PP f ψ i (update x i z) * PP f ψ j (update x i z))
      let g z y := f z*f y*ψ (update (update x i z) j y)
      obtain ⟨C,hC⟩ := t.bc.2.2
      --> C : ℝ;  hC : ∀ (x : X (n + 1)), |ψ x| ≤ C
      have := t.c
      --> this : Continuous ψ
      have sw := integral_integral_swap (f:=g) (μ:=volume) (ν:=volume) ((b.i.mul_prod b.i).mul_bdd (c:=C) (Continuous.aestronglyMeasurable (by fun_prop)) (.of_forall fun _ => hC _))
      --> sw : ∫ (x : Space) (y : Space), g x y = ∫ (y : Space) (x : Space), g x y
      have an y z : g z y = -g y z := by
        simp only [g]; rw [← mul_neg, ← p i hi j hj e, mul_comm (f z)]; congr 2; ext1 a
        --> a : Fin (n + 1)  ⊢ update (update x i z) j y a = (update (update x i y) j z ∘ ⇑(Equiv.swap i j)) a
        simp only [comp_apply, update_apply, Equiv.swap_apply_def]; /-> ⊢ (if a = j then y else if a = i then z else x a) = if (if a = i then j else if a = j then i else a) = j then z else if (if a = i then j else if a = j then i else a) = i then y else x (if a = i then j else if a = j then i else a) -/ grind
      have s2 : ∫ y, ∫ z, g z y = -∫ y, ∫ z, g y z := by simp only [← integral_neg]; congr 1; ext y; congr 1; ext z; /-> y z : Space  ⊢ g z y = -g y z -/ exact an y z
      have z0 : ∫ z, ∫ y, g z y = 0 := by linarith
      simp only [g, mul_assoc, integral_const_mul] at z0
      --> z0 : ∫ (z : Space), f z * ∫ (a : Space), f a * ψ (update (update x i z) j a) = 0
      simp only [PPu]
      --> ⊢ 0 ≤ ∫ (z : Space), -(II f ψ i x * f z * PP f ψ j (update x i z))
      simp only [PP, update_of_ne (Ne.symm e), mul_mul_mul_comm (II f ψ i x) (f _) (f (x j)) (II f ψ j _), integral_neg, integral_const_mul]
      --> ⊢ 0 ≤ -(II f ψ i x * f (x j) * ∫ (a : Space), f a * II f ψ j (update x i a))
      simp [II, z0]
  have sb := BC.sum s fun i _ => B i
  --> sb : BC fun x => ∑ i ∈ s, PP f ψ i x
  have Q : Pos fun x => (L*ψ x-∑ i ∈ s, PP f ψ i x)^2 := ⟨((((t.bc.mul t.bc).i.const_mul (L^2)).fun_add ((t.bc.mul sb).i.const_mul (-2*L))).fun_add (sb.mul sb).i).congr (.of_forall fun x => by ring), by positivity⟩
  have P := (Pos.sum s fun i hi => Pos.sum s (A i hi)).add Q
  --> P : Pos fun x => ∑ i ∈ s, ∑ i_1 ∈ s, ((if i = i_1 then L * (PP f ψ i x * ψ x) else 0) - PP f ψ i x * PP f ψ i_1 x) + (L * ψ x - ∑ i ∈ s, PP f ψ i x) ^ 2
  refine Pos.eq ⟨P.1.div_const L, by rw [integral_div]; exact div_nonneg P.2 L0.le⟩ fun x => ?_
  --> x : X (n + 1)
  --> ⊢ (∑ i ∈ s, ∑ i_1 ∈ s, ((if i = i_1 then L * (PP f ψ i x * ψ x) else 0) - PP f ψ i x * PP f ψ i_1 x) + (L * ψ x - ∑ i ∈ s, PP f ψ i x) ^ 2) / L = …
  simp only [sum_sub_distrib, sum_ite_eq, sum_ite_mem, inter_self, ← mul_sum, ← sum_mul]
  --> ⊢ (L * ((∑ i ∈ s, PP f ψ i x) * ψ x) - (∑ i ∈ s, PP f ψ i x) * ∑ i ∈ s, PP f ψ i x + (L * ψ x - ∑ i ∈ s, PP f ψ i x) ^ 2) / L = L * ψ x ^ 2 - (∑ i ∈ s, PP f ψ i x) * ψ x
  field_simp; /-> ⊢ (L * ψ x - ∑ i ∈ s, PP f ψ i x) * (∑ i ∈ s, PP f ψ i x + (L * ψ x - ∑ i ∈ s, PP f ψ i x)) = L * ψ x * (L * ψ x - ∑ i ∈ s, PP f ψ i x) -/ ring
lemma pauli2 (b : BC f) (t : Test ψ) (p : Pauli up ψ) {L : ℝ} (L0 : 0<L) (hL : ∫ z, f z*f z ≤ L) :
    Pos fun x => 2*L*ψ x^2-∑ i, PP f ψ i x*ψ x := by
  refine ((pauli1 b t {i | i.val < up} (fun i a j b e => p i j e (by grind)) L0 hL).add (pauli1 b t {i | ¬ i.val < up} (fun i a j b e => p i j e (by grind)) L0 hL)).eq fun x => ?_
  --> x : X (n + 1)
  --> ⊢ L * ψ x ^ 2 - ∑ i with ↑i < up, PP f ψ i x * ψ x + (L * ψ x ^ 2 - ∑ i with ¬↑i < up, PP f ψ i x * ψ x) = …
  rw [← sum_filter_add_sum_filter_not univ (fun i : Fin (n+1) => i.val < up)]; /-> ⊢ … = 2 * L * ψ x ^ 2 - (∑ x_1 with ↑x_1 < up, PP f ψ x_1 x * ψ x + ∑ x_1 with ¬↑x_1 < up, PP f ψ x_1 x * ψ x) -/ ring
lemma onebody (O : Space) (q : Space → ℝ → (Fin 3 → ℝ) → ℝ) (s : Finset ℕ) (f : ℕ → Space → ℝ) (L : ℕ → ℝ)
    (b : ∀ k, BC (f k)) (hL : ∀ k ∈ s, 0 < L k ∧ ∫ z, f k z*f k z ≤ L k)
    (h : ∀ φ, ContDiff ℝ 1 φ → Integrable (fun z => q z (φ z) fun k => D (ek k) φ z) ∧ 0 ≤ (∫ z, q z (φ z) fun k => D (ek k) φ z)+∑ k ∈ s, (∫ z, f k z*φ z)^2)
    (t : Test ψ) (p : Pauli up ψ) (I : ∀ i, Integrable fun x => q (x i-O) (ψ x) fun k => D (ee i k) ψ x) :
    Pos fun x => ∑ i, q (x i-O) (ψ x) (fun k => D (ee i k) ψ x)+(∑ k ∈ s, 2*L k)*ψ x^2 := by
  have b' k : BC fun z => f k (z-O) := ⟨(b k).1.comp (by fun_prop), (b k).2.1.comp_homeomorph (Homeomorph.subRight O), (b k).2.2.imp fun _ h _ => h _⟩
  have B i k := (PPb (b' k) t i).mul t.bc
  --> B : ∀ (i : Fin (n + 1)) (k : ℕ), BC fun x => PP (fun z => f k (z - O)) ψ i x * ψ x
  have A i := slice i ((I i).fun_add (BC.sum s fun k _ => B i k).i) fun x => by
    --> i : Fin (n + 1);  x : Fin (n + 1) → Space
    --> ⊢ 0 ≤ ∫ (z : Space), (q (update x i z i - O) (ψ (update x i z)) fun k => D (ee i k) ψ (update x i z)) + ∑ i_1 ∈ s, PP (fun z => f i_1 (z - O)) ψ i (update x i z) * ψ (update x i z)
    have cu : ContDiff ℝ 1 fun z => update x i (z+O) := cupd i contDiff_const (by fun_prop)
    obtain ⟨h1,h2⟩ := h (fun z => ψ (update x i (z+O))) (t.c1.comp cu)
    --> h1 : Integrable (fun z => q z (ψ (update x i (z + O))) fun k => D (ek k) (fun z => ψ (update x i (z + O))) z) volume
    --> h2 : 0 ≤ (∫ (z : Space), q z (ψ (update x i (z + O))) fun k => D (ek k) (fun z => ψ (update x i (z + O))) z) + ∑ k ∈ s, (∫ (z : Space), f k z * ψ (update x i (z + O))) ^ 2
    have d k z := D_aff (x:=z) (v:=ek k) t.df _ (cu.differentiable (by simp)) (ee i k) fun t => by
      --> k : Fin 3;  z : Space;  t : ℝ  ⊢ update x i (z + t • ek k + O) = update x i (z + O) + t • ee i k
      ext1 j; /-> j : Fin (n + 1)  ⊢ update x i (z + t • ek k + O) j = (update x i (z + O) + t • ee i k) j -/ by_cases e : j = i <;> simp [ee,e,add_right_comm]
    --> d : ∀ (k : Fin 3) (z : Space), D (ek k) (fun x_1 => ψ (update x i (x_1 + O))) z = D (ee i k) ψ (update x i (z + O))
    replace h1 := h1.congr (g:=fun z => q z (ψ (update x i (z+O))) fun k => D (ee i k) ψ (update x i (z+O))) (.of_forall fun z => congrArg _ (funext (d · z)))
    --> h1 : Integrable (fun z => q z (ψ (update x i (z + O))) fun k => D (ee i k) ψ (update x i (z + O))) volume
    conv at h2 => enter [2,1,2,z,3,k]; rw [d]
    --> h2 : 0 ≤ (∫ (z : Space), q z (ψ (update x i (z + O))) fun k => D (ee i k) ψ (update x i (z + O))) + …
    simp only [update_self]
    --> ⊢ 0 ≤ ∫ (z : Space), (q (z - O) (ψ (update x i z)) …) + …
    rw [integral_add (by simpa using h1.comp_sub_right O) (BC.sum s fun k _ => (B i k).sl i x).i, integral_finset_sum _ fun k _ => ((B i k).sl i x).i]
    --> ⊢ 0 ≤ (∫ (a : Space), q (a - O) (ψ (update x i a)) fun k => D (ee i k) ψ (update x i a)) + ∑ i_1 ∈ s, ∫ (a : Space), PP (fun z => f i_1 (z - O)) ψ i (update x i a) * ψ (update x i a)
    refine h2.trans_eq ?_; congr 1
    --> ⊢ (∫ (z : Space), q z (ψ (update x i (z + O))) fun k => D (ee i k) ψ (update x i (z + O))) = ∫ (a : Space), …
    · rw [← integral_sub_right_eq_self _ O]; /-> ⊢ ∫ (x_1 : Space), q (x_1 - O) (ψ (update x i (x_1 - O + O))) fun k => D (ee i k) ψ (update x i (x_1 - O + O)) ∂volume = … -/ simp only [sub_add_cancel]
    --> ⊢ ∑ k ∈ s, (∫ (z : Space), f k z * ψ (update x i (z + O))) ^ 2 = …
    · refine sum_congr rfl fun k _ => ?_
      --> k : ℕ;  x✝ : k ∈ s
      --> ⊢ … = ∫ (a : Space), PP (fun z => f k (z - O)) ψ i (update x i a) * ψ (update x i a)
      rw [PPi, ← integral_sub_right_eq_self _ O]; /-> ⊢ (∫ (x_1 : Space), f k (x_1 - O) * ψ (update x i (x_1 - O + O)) ∂volume) ^ 2 = II (fun z => f k (z - O)) ψ i x ^ 2 -/ simp only [II, sub_add_cancel]
  --> A : ∀ (i : Fin (n + 1)), Pos fun i_1 => (q (i_1 i - O) (ψ i_1) fun k => D (ee i k) ψ i_1) + ∑ i_2 ∈ s, PP (fun z => f i_2 (z - O)) ψ i i_1 * ψ i_1
  refine ((Pos.all A).add (Pos.sum s fun k hk => pauli2 (b' k) t p (hL k hk).1 ((integral_sub_right_eq_self (fun z => f k z*f k z) O).trans_le (hL k hk).2))).eq fun x => ?_
  --> x : X (n + 1)
  --> ⊢ ∑ i, ((q (x i - O) (ψ x) fun k => D (ee i k) ψ x) + ∑ i_1 ∈ s, PP (fun z => f i_1 (z - O)) ψ i x * ψ x) + ∑ i ∈ s, (2 * L i * ψ x ^ 2 - ∑ i_1, PP (fun z => f i (z - O)) ψ i_1 x * ψ x) = …
  rw [sum_add_distrib, sum_sub_distrib, sum_comm, sum_mul]; /-> ⊢ (∑ x_1, q (x x_1 - O) (ψ x) fun k => D (ee x_1 k) ψ x) + ∑ y ∈ s, ∑ x_1, PP (fun z => f y (z - O)) ψ x_1 x * ψ x + (∑ x_1 ∈ s, 2 * L x_1 * ψ x ^ 2 - ∑ x_1 ∈ s, ∑ i, PP (fun z => f x_1 (z - O)) ψ i x * ψ x) = … + ∑ i ∈ s, 2 * L i * ψ x ^ 2 -/ ring
end S
end
noncomputable section
namespace S
open MeasureTheory Finset Numerics Real
def RM : Prop := ∀ j < nf+1, rr j < rr (j+1) ∧ 0 < rr (j+1) ∧ par j < nc ∧ rc (par j) ≤ rr j ∧ rr (j+1) ≤ rc (par j+1)
lemma disc {a b c : ℝ} (h : 0<a) (k : b^2 ≤ 4*a*c) (x y : ℝ) : 0 ≤ a*x^2+b*(x*y)+c*y^2 := by
  apply le_of_mul_le_mul_left _ h
  --> ⊢ a * 0 ≤ a * (a * x ^ 2 + b * (x * y) + c * y ^ 2)
  linarith [sq_nonneg (2*a*x+b*y), mul_le_mul_of_nonneg_right k (sq_nonneg y)]
lemma interp {a b : ℝ} (h : a<b) {p q p' q' f : ℝ → ℝ} (dp : ∀ r, HasDerivAt p (p' r) r) (dq : ∀ r, HasDerivAt q (q' r) r) (c : Continuous f) (α β : ℝ → ℝ)
    (h1 : ∀ r, p' r+(q r-p r)/(b-a) ≤ α r+β r*a) (h2 : ∀ r, q' r+(q r-p r)/(b-a) ≤ α r+β r*b) (h3 : ∀ r, a<r → α r+β r*r ≤ f r) : q b-p a ≤ ∫ r in a..b, f r := by
  have e := sub_pos.2 h
  --> e : 0 < b - a
  have := ftc h.le (fun r => (dp r).fun_add ((((hasDerivAt_id' r).sub_const a).div_const (b-a)).fun_mul ((dq r).fun_sub (dp r)))) c fun r hr => by
    --> r : ℝ;  hr : r ∈ Set.Ioo a b
    --> ⊢ p' r + (1 / (b - a) * (q r - p r) + (r - a) / (b - a) * (q' r - p' r)) ≤ f r
    have := add_le_add (mul_le_mul_of_nonneg_left (h1 r) (div_pos (sub_pos.2 hr.2) e).le) (mul_le_mul_of_nonneg_left (h2 r) (div_pos (sub_pos.2 hr.1) e).le)
    --> this : (b - r) / (b - a) * (p' r + (q r - p r) / (b - a)) + (r - a) / (b - a) * (q' r + (q r - p r) / (b - a)) ≤ (b - r) / (b - a) * (α r + β r * a) + (r - a) / (b - a) * (α r + β r * b)
    refine le_trans (le_of_eq ?_) (this.trans (le_trans (le_of_eq ?_) (h3 r hr.1))) <;> field_simp <;> ring
  --> this : p b + (b - a) / (b - a) * (q b - p b) - (p a + (a - a) / (b - a) * (q a - p a)) ≤ ∫ (x : ℝ) in a..b, f x
  simpa [e.ne'] using this
def BB (j : ℕ) (x y : ℕ → ℝ) := ∑ a ∈ range (nr+1), ∑ b ∈ range (nr+1), x a*PM j a b*y b
def cn (u : ℝ) (I : ℕ → ℝ) : ℕ → ℝ | 0 => u | k+1 => I k
lemma dBB (j) {z : ℝ → ℕ → ℝ} {z' r} (h : ∀ a, HasDerivAt (z · a) (z' a) r) : HasDerivAt (fun r => BB j (z r) (z r)) (2*BB j z' (z r)) r := by
  refine (HasDerivAt.fun_sum fun a _ => HasDerivAt.fun_sum fun b _ => ((h a).mul_const (PM j a b)).fun_mul (h b)).congr_deriv ?_
  --> ⊢ ∑ i ∈ range (nr + 1), ∑ i_1 ∈ range (nr + 1), (z' i * PM j i i_1 * z r i_1 + z r i * PM j i i_1 * z' i_1) = 2 * BB j z' (z r)
  simp only [sum_add_distrib, two_mul, BB]; congr 1
  --> ⊢ ∑ x ∈ range (nr + 1), ∑ x_1 ∈ range (nr + 1), z r x * PM j x x_1 * z' x_1 = ∑ a ∈ range (nr + 1), ∑ b ∈ range (nr + 1), z' a * PM j a b * z r b
  rw [sum_comm]; refine sum_congr rfl fun a _ => sum_congr rfl fun b _ => ?_
  --> a : ℕ;  x✝¹ : a ∈ range (nr + 1);  b : ℕ;  x✝ : b ∈ range (nr + 1)
  --> ⊢ z r b * PM j b a * z' a = z' a * PM j a b * z r b
  simp only [PM, max_comm a b, min_comm a b]; /-> ⊢ z r b * pd j (max b a * (max b a + 1) / 2 + min b a) * z' a = z' a * pd j (max b a * (max b a + 1) / 2 + min b a) * z r b -/ ring
lemma MTq {j e} (h : psd (nr+1+1) (MT j e)) (v u I) : 2*BB e (cn v fun k => ff j k*u) (cn u I)+(BB (j+1) (cn u I) (cn u I)-BB j (cn u I) (cn u I))/(rr (j+1+1)-rr (j+1)) ≤ qa (j+1)*rr (j+1)^2*v^2+qb (j+1)*rr (e+1)*v*u+qc (j+1)*u^2 := by
  have z0 : cn u I 0 = u := rfl
  generalize cn u I = z at *
  --> z : ℕ → ℝ;  z0 : z 0 = u
  --> ⊢ 2 * BB e (cn v fun k => ff j k * u) z + (BB (j + 1) z z - BB j z z) / (rr (j + 1 + 1) - rr (j + 1)) ≤ …
  have H := h (cn v z)
  simp only [sum_range_succ' _ (nr+1), cn, MT, Nat.add_one_ne_zero, if_true, if_false, Nat.add_sub_cancel, mul_zero, zero_mul, add_zero] at H
  simp only [div_eq_mul_inv, mul_sub, sub_mul, sum_sub_distrib, mul_ite, ite_mul, mul_zero, zero_mul, sum_ite_irrel, sum_const_zero, sum_ite_eq', mem_range, Nat.succ_pos, if_true, z0] at H
  have a j (t:ℝ) : ∑ a ∈ range (nr+1), ∑ b ∈ range (nr+1), z a*(PM j a b*t)*z b = BB j z z*t := by
    simp only [BB, sum_mul]; /-> ⊢ … = ∑ x ∈ range (nr + 1), ∑ i ∈ range (nr + 1), z x * PM j x i * z i * t -/ exact sum_congr rfl fun a _ => sum_congr rfl fun b _ => by ring
  have b : 2*BB e (cn v fun k => ff j k*u) z = ∑ b ∈ range (nr+1), v*(2*PM e 0 b)*z b+∑ b ∈ range (nr+1), u*(2*∑ k ∈ range nr, ff j k*PM e (k+1) b)*z b := by
    rw [BB, sum_comm, mul_sum, ← sum_add_distrib]; refine sum_congr rfl fun b _ => ?_
    --> b : ℕ;  x✝ : b ∈ range (nr + 1)
    --> ⊢ 2 * ∑ x ∈ range (nr + 1), cn v (fun k => ff j k * u) x * PM e x b * z b = v * (2 * PM e 0 b) * z b + …
    simp only [sum_range_succ', cn, mul_right_comm _ u, ← sum_mul]; /-> ⊢ 2 * (((∑ i ∈ range nr, ff j i * PM e (i + 1) b) * u + v * PM e 0 b) * z b) = … -/ ring
  rw [a,a] at H; /-> H : 0 ≤ u * qc (j + 1) * u - ∑ x ∈ range (nr + 1), u * (2 * ∑ x_1 ∈ range nr, ff j x_1 * PM e (x_1 + 1) x) * z x - (BB (j + 1) z z * (rr (j + 1 + 1) - rr (j + 1))⁻¹ - BB j z z * (rr (j + 1 + 1) - rr (j + 1))⁻¹) + (v * (qb (j + 1) * rr (e + 1)) * u - ∑ x ∈ range (nr + 1), v * (2 * PM e 0 x) * z x + …) -/ linear_combination H+b
def cq (j : ℕ) (z : Space) (u : ℝ) (d : Fin 3 → ℝ) := qa j*(∑ k, z k*d k)^2+qb j*((∑ k, z k*d k)*u)+qc j*u^2+qd j*(‖z‖^2*∑ k, d k^2-(∑ k, z k*d k)^2)
def qq (z : Space) (u : ℝ) (d : Fin 3 → ℝ) := ∑ j ∈ range nf, shell (rr (j+1)) (rr (j+1+1)) (fun z => cq (j+1) z u d) z
def fk (k : ℕ) (z : Space) := ∑ j ∈ range nf, shell (rr (j+1)) (rr (j+1+1)) (fun _ => ff j k) z
lemma Dsum (f : Space → ℝ) (z x : Space) : ∑ k, z k*D (ek k) f x = D z f x := by
  simp only [D, ← smul_eq_mul, ← map_smul, ← map_sum]; congr 1
  --> ⊢ ∑ x, z.ofLp x • ek x = z
  ext k; /-> k : Fin 3  ⊢ (∑ x, z.ofLp x • ek x).ofLp k = z.ofLp k -/ fin_cases k <;> simp [ek, Fin.sum_univ_three]
lemma radial (F : Facts) (φ : Space → ℝ) (c : ContDiff ℝ 1 φ) : Integrable (fun z => qq z (φ z) fun k => D (ek k) φ z) ∧ 0 ≤ (∫ z, qq z (φ z) fun k => D (ek k) φ z)+∑ k ∈ range nr, (∫ z, fk k z*φ z)^2 := by
  obtain ⟨-,-,rm,-,-,-,⟨po,-⟩,⟨y1,y0,hy⟩,hP,⟨P0,P1⟩,-⟩ := F
  --> rm : ∀ j < nf + 1, rr j < rr (j + 1) ∧ 0 < rr (j + 1) ∧ par j < nc ∧ rc (par j) ≤ rr j ∧ rr (j + 1) ≤ rc (par j + 1)
  --> po : ∀ j < nf + 1, 0 < ss (par j) ∧ 0 < qa j ∧ 0 ≤ qd j;  y1 : 0 ≤ yy nf;  y0 : yy 0 ≤ 0
  --> hy : ∀ j < nf, ∀ e < 2, (qb (j + 1) * rr (j + e + 1) - 2 * yy (j + e)) ^ 2 ≤ 4 * (qa (j + 1) * rr (j + 1) ^ 2) * (qc (j + 1) + 2 * qd (j + 1) - (yy (j + 1) - yy j) / (rr (j + 1 + 1) - rr (j + 1)))
  --> hP : ∀ j < nf, ∀ e < 2, psd (nr + 1 + 1) fun a b => MT j (j + e) a b;  P0 : PM 0 0 0 ≤ 0
  --> P1 : psd (nr + 1) fun a b => PM nf a b + if a = b then if a = 0 then 0 else 4 * π else 0
  have r0 j (h : j ∈ range nf) := (rm j (by grind)).2.1
  --> r0 : ∀ j ∈ range nf, 0 < rr (j + 1)
  have r1 j (h : j ∈ range nf) := (rm (j+1) (by grind)).1
  --> r1 : ∀ j ∈ range nf, rr (j + 1) < rr (j + 1 + 1)
  have c0 := c.continuous
  --> c0 : Continuous φ
  have c1 := c.continuous_fderiv (by simp)
  --> c1 : Continuous (fderiv ℝ φ)
  have cc j : Continuous fun z => cq j z (φ z) fun k => D (ek k) φ z := by unfold cq D; /-> ⊢ Continuous fun z => qa j * (∑ k, z.ofLp k * (fun k => (fderiv ℝ φ z) (ek k)) k) ^ 2 + qb j * ((∑ k, z.ofLp k * (fun k => (fderiv ℝ φ z) (ek k)) k) * φ z) + qc j * φ z ^ 2 + qd j * (‖z‖ ^ 2 * ∑ k, (fun k => (fderiv ℝ φ z) (ek k)) k ^ 2 - (∑ k, z.ofLp k * (fun k => (fderiv ℝ φ z) (ek k)) k) ^ 2) -/ fun_prop
  have B j h := (shellB (rr (j+1+1)) (r0 j h) (cc (j+1))).i
  --> B : ∀ j ∈ range nf, Integrable (shell (rr (j + 1)) (rr (j + 1 + 1)) fun z => cq (j + 1) z (φ z) fun k => D (ek k) φ z) volume
  refine ⟨integrable_finset_sum _ B, ?_⟩
  --> ⊢ 0 ≤ (∫ (z : Space), qq z (φ z) fun k => D (ek k) φ z) + ∑ k ∈ range nr, (∫ (z : Space), fk k z * φ z) ^ 2
  let f (r:ℝ) p := φ (r•om p)
  let g (r:ℝ) p := D (om p) φ (r•om p)
  have cg : Continuous g.uncurry := by unfold g D; /-> ⊢ Continuous (Function.uncurry fun r p => (fderiv ℝ φ (r • om p)) (om p)) -/ fun_prop
  have cg' r : Continuous (g r) := by unfold g D; /-> ⊢ Continuous fun p => (fderiv ℝ φ (r • om p)) (om p) -/ fun_prop
  have d r p : HasDerivAt (f · p) (g r p) r := (df1 c _).hasFDerivAt.comp_hasDerivAt r (by simpa using (hasDerivAt_id' r).smul_const (om p))
  let u r := AS (f r)
  have du r : HasDerivAt u _ r := dAS d (by fun_prop) cg r
  --> du : ∀ (r : ℝ), HasDerivAt u (AS (g r)) r
  have cu := dcont du
  --> cu : Continuous u
  let s r := AS fun p => f r p^2
  let s1 r := AS fun p => g r p*f r p
  have ds r : HasDerivAt s (2*s1 r) r := (dAS (g:=fun r p => 2*(g r p*f r p)) (fun r p => ((d r p).fun_pow 2).congr_deriv (by simp; ring)) (by fun_prop) (by unfold g D; fun_prop) r).congr_deriv (mS.mul _ _)
  let I j k := ∑ i ∈ range j, ff i k*∫ r in rr (i+1)..rr (i+1+1), u r
  let Φ j := BB j (cn (u (rr (j+1))) (I j)) (cn (u (rr (j+1))) (I j))+yy j*(s (rr (j+1))-u (rr (j+1))^2)
  have step j (h : j ∈ range nf) : Φ (j+1)-Φ j ≤ ∫ r in rr (j+1)..rr (j+1+1), AS fun p => cq (j+1) (r•om p) (φ (r•om p)) fun k => D (ek k) φ (r•om p) := by
    obtain ⟨-,a0,d0⟩ := po (j+1) (Nat.succ_lt_succ (mem_range.1 h))
    --> a0 : 0 < qa (j + 1);  d0 : 0 ≤ qd (j + 1)
    have R0 := r0 j h
    --> R0 : 0 < rr (j + 1)
    let z r := cn (u r) fun k => I j k+ff j k*∫ t in rr (j+1)..r, u t
    let p e r := BB e (z r) (z r)+yy e*(s r-u r^2)
    let p' e r := 2*BB e (cn (AS (g r)) fun k => ff j k*u r) (z r)+yy e*(2*s1 r-2*u r*AS (g r))
    have dp e r : HasDerivAt (p e) (p' e r) r := by
      refine (dBB e fun a => ?_).fun_add (((ds r).fun_sub (by simpa using (du r).fun_pow 2)).const_mul _)
      --> a : ℕ  ⊢ HasDerivAt (fun x => z x a) (cn (AS (g r)) (fun k => ff j k * u r) a) r
      cases a
      --> ⊢ HasDerivAt (fun x => z x 0) (cn (AS (g r)) (fun k => ff j k * u r) 0) r
      · exact du r
      --> ⊢ HasDerivAt (fun x => z x (n✝ + 1)) (cn (AS (g r)) (fun k => ff j k * u r) (n✝ + 1)) r
      · exact ((cu.integral_hasStrictDerivAt _ r).hasDerivAt.const_mul _).const_add _
    have H e (he : e<2) r : p' (j+e) r+(p (j+1) r-p j r)/(rr (j+1+1)-rr (j+1)) ≤ (qa (j+1)*rr (j+1)^2*AS (fun p => g r p^2)+qc (j+1)*s r+2*qd (j+1)*(s r-u r^2))+qb (j+1)*s1 r*rr (j+e+1) := by
      have a := MTq (hP j (mem_range.1 h) e he) (AS (g r)) (u r) fun k => I j k+ff j k*∫ t in rr (j+1)..r, u t
      have b := mS.quad (g r) (f r) (cg' r) (by fun_prop) (disc (by positivity) (hy j (mem_range.1 h) e he))
      simp only [p,p',z,s,s1,u] at a ⊢; linear_combination a+b
    refine le_trans (le_of_eq ?_) (interp (r1 j h) (dp j) (dp (j+1)) (by unfold cq D; fun_prop) _ _ (H 0 (by simp)) (H 1 (by simp)) fun r hr => ?_)
    --> ⊢ Φ (j + 1) - Φ j = p (j + 1) (rr (j + 1 + 1)) - p j (rr (j + 1))
    · simp only [Φ,p,z,I,sum_range_succ, intervalIntegral.integral_same, mul_zero, add_zero]
    --> r : ℝ;  hr : rr (j + 1) < r
    --> ⊢ (qa (j + 1) * rr (j + 1) ^ 2 * AS fun p => g r p ^ 2) + qc (j + 1) * s r + 2 * qd (j + 1) * (s r - u r ^ 2) + qb (j + 1) * s1 r * r ≤ …
    · have e p : (cq (j+1) (r•om p) (φ (r•om p)) fun k => D (ek k) φ (r•om p)) = qa (j+1)*r^2*g r p^2+qb (j+1)*r*(g r p*f r p)+qc (j+1)*f r p^2+qd (j+1)*(r^2*(gr φ (r•om p)-g r p^2)) := by
        simp only [cq, Dsum]; simp only [norm_smul, nom, mul_one, norm_eq_abs, sq_abs, gr, g, f, D, map_smul, smul_eq_mul]; ring
      simp only [e]
      --> ⊢ … ≤ AS fun p => qa (j + 1) * r ^ 2 * g r p ^ 2 + qb (j + 1) * r * (g r p * f r p) + qc (j + 1) * f r p ^ 2 + qd (j + 1) * (r ^ 2 * (gr φ (r • om p) - g r p ^ 2))
      rw [mS.add, mS.add, mS.add, mS.mul, mS.mul, mS.mul, mS.mul]
      --> ⊢ … ≤ (((qa (j + 1) * r ^ 2 * AS fun p => g r p ^ 2) + qb (j + 1) * r * AS fun p => g r p * f r p) + qc (j + 1) * AS fun p => f r p ^ 2) + qd (j + 1) * AS fun p => r ^ 2 * (gr φ (r • om p) - g r p ^ 2)
      · have n := mS.mono (fun _ => 0) (fun p => g r p^2) continuous_const ((cg' r).pow 2) fun _ => sq_nonneg _
        --> n : (AS fun x => 0) ≤ AS fun p => g r p ^ 2
        rw [mS.const] at n
        --> n : 0 ≤ AS fun p => g r p ^ 2
        have a := mul_le_mul_of_nonneg_left (poin c r) d0
        --> a : qd (j + 1) * (2 * ((AS fun p => φ (r • om p) ^ 2) - (AS fun p => φ (r • om p)) ^ 2)) ≤ qd (j + 1) * AS fun p => r ^ 2 * (gr φ (r • om p) - D (om p) φ (r • om p) ^ 2)
        have b := mul_le_mul_of_nonneg_left (pow_le_pow_left₀ R0.le hr.le 2) (mul_nonneg a0.le n)
        --> b : (qa (j + 1) * AS fun p => g r p ^ 2) * rr (j + 1) ^ 2 ≤ (qa (j + 1) * AS fun p => g r p ^ 2) * r ^ 2
        simp only [s,s1,u,f,g] at b ⊢; /-> b : (qa (j + 1) * AS fun p => D (om p) φ (r • om p) ^ 2) * rr (j + 1) ^ 2 ≤ (qa (j + 1) * AS fun p => D (om p) φ (r • om p) ^ 2) * r ^ 2  ⊢ (long) -/ linarith only [a,b]
      --> ⊢ Continuous fun p => qa (j + 1) * r ^ 2 * g r p ^ 2
      all_goals (simp only [g,f,gr,D]; fun_prop)
  have T := sum_le_sum step
  --> T : ∑ i ∈ range nf, (Φ (i + 1) - Φ i) ≤ ∑ i ∈ range nf, ∫ (r : ℝ) in rr (i + 1)..rr (i + 1 + 1), AS fun p => cq (i + 1) (r • om p) (φ (r • om p)) fun k => D (ek k) φ (r • om p)
  rw [sum_range_sub Φ] at T
  --> T : Φ nf - Φ 0 ≤ …
  have e1 : (∫ z, qq z (φ z) fun k => D (ek k) φ z) = _ := (integral_finset_sum _ B).trans (sum_congr rfl fun j h => shellI (r0 j h) (r1 j h).le (cc _))
  --> e1 : (∫ (z : Space), qq z (φ z) fun k => D (ek k) φ z) = ∑ j ∈ range nf, 4 * π * ∫ (r : ℝ) in rr (j + 1)..rr (j + 1 + 1), AS fun p => cq (j + 1) (r • om p) (φ (r • om p)) fun k => D (ek k) φ (r • om p)
  have e2 k : ∫ z, fk k z*φ z = 4*π*I nf k := by
    have this z : fk k z*φ z = ∑ j ∈ range nf, shell (rr (j+1)) (rr (j+1+1)) (fun z => ff j k*φ z) z := by
      simp only [fk, sum_mul, shell, Set.indicator, ite_mul, zero_mul, div_mul_eq_mul_div]
    simp only [this, I, mul_sum]
    --> ⊢ ∫ (z : Space), ∑ j ∈ range nf, shell (rr (j + 1)) (rr (j + 1 + 1)) (fun z => ff j k * φ z) z = ∑ i ∈ range nf, 4 * π * (ff i k * ∫ (r : ℝ) in rr (i + 1)..rr (i + 1 + 1), u r)
    rw [integral_finset_sum _ fun j h => (shellB _ (r0 j h) (by fun_prop)).i]
    --> ⊢ ∑ i ∈ range nf, ∫ (a : Space), shell (rr (i + 1)) (rr (i + 1 + 1)) (fun z => ff i k * φ z) a = …
    refine sum_congr rfl fun j h => ?_
    --> j : ℕ;  h : j ∈ range nf
    --> ⊢ ∫ (a : Space), shell (rr (j + 1)) (rr (j + 1 + 1)) (fun z => ff j k * φ z) a = 4 * π * (ff j k * ∫ (r : ℝ) in rr (j + 1)..rr (j + 1 + 1), u r)
    rw [shellI (r0 j h) (r1 j h).le (by fun_prop)]; simp only [mS.mul, intervalIntegral.integral_const_mul]; /-> ⊢ 4 * π * (ff j k * ∫ (x : ℝ) in rr (j + 1)..rr (j + 1 + 1), AS fun x_1 => φ (x • om x_1)) = … -/ rfl
  have v r : 0 ≤ s r-u r^2 := by simpa using mS.quad (f r) (f r) (by fun_prop) (by fun_prop) (a:=1) (b:=0) (c:=0) (by simp [sq_nonneg])
  have a : Φ 0 ≤ 0 := by
    refine add_nonpos ?_ (mul_nonpos_of_nonpos_of_nonneg y0 (v _))
    --> ⊢ BB 0 (cn (u (rr (0 + 1))) (I 0)) (cn (u (rr (0 + 1))) (I 0)) ≤ 0
    simp [BB, sum_range_succ', cn, I]
    --> ⊢ u (rr 1) * PM 0 0 0 * u (rr 1) ≤ 0
    linarith [mul_le_mul_of_nonneg_left P0 (sq_nonneg (u (rr 1)))]
  have b : 0 ≤ Φ nf+4*π*∑ k ∈ range nr, I nf k^2 := by
    have := P1 (cn (u (rr (nf+1))) (I nf))
    simp only [mul_add, add_mul, sum_add_distrib] at this
    refine this.trans (add_le_add (le_add_of_nonneg_right (mul_nonneg y1 (v _))) (le_of_eq ?_))
    --> ⊢ ∑ x ∈ range (nr + 1), ∑ x_1 ∈ range (nr + 1), (cn (u (rr (nf + 1))) (I nf) x * if x = x_1 then if x = 0 then 0 else 4 * π else 0) * cn (u (rr (nf + 1))) (I nf) x_1 = 4 * π * ∑ k ∈ range nr, I nf k ^ 2
    simp only [mul_ite, ite_mul, mul_zero, zero_mul, sum_ite_eq, sum_ite_mem, inter_self]
    --> ⊢ (∑ x ∈ range (nr + 1), if x = 0 then 0 else cn (u (rr (nf + 1))) (I nf) x * (4 * π) * cn (u (rr (nf + 1))) (I nf) x) = 4 * π * ∑ k ∈ range nr, I nf k ^ 2
    simp [sum_range_succ', cn, mul_sum]; /-> ⊢ ∑ x ∈ range nr, I nf x * (4 * π) * I nf x = ∑ i ∈ range nr, 4 * π * I nf i ^ 2 -/ exact sum_congr rfl fun _ _ => by ring
  simp only [e1,e2,mul_pow,← mul_sum]
  --> ⊢ 0 ≤ (4 * π * ∑ i ∈ range nf, ∫ (r : ℝ) in rr (i + 1)..rr (i + 1 + 1), AS fun p => cq (i + 1) (r • om p) (φ (r • om p)) fun k => D (ek k) φ (r • om p)) + 4 ^ 2 * π ^ 2 * ∑ i ∈ range nr, I nf i ^ 2
  linear_combination 4*π*(T+a+b)
lemma rmono (R : RM) {i j} (h : i ≤ j) (k : j ≤ nf+1) : rr i ≤ rr j := by
  induction j, h using Nat.le_induction with
  --> k : i ≤ nf + 1  ⊢ rr i ≤ rr i
  | base => rfl
  --> ih : j ≤ nf + 1 → rr i ≤ rr j;  k : j + 1 ≤ nf + 1  ⊢ rr i ≤ rr (j + 1)
  | succ j _ ih => exact (ih (by omega)).trans (R j k).1.le
lemma shs (R : RM) (h : ℕ → Space → ℝ) {j z} (hj : j<nf) (a : rr (j+1) < ‖z‖) (b : ‖z‖ ≤ rr (j+1+1)) : ∑ j ∈ range nf, shell (rr (j+1)) (rr (j+1+1)) (h j) z = h j z/‖z‖^2 := by
  rw [sum_eq_single_of_mem j (mem_range.2 hj)]
  --> ⊢ shell (rr (j + 1)) (rr (j + 1 + 1)) (h j) z = h j z / ‖z‖ ^ 2
  · simp [shell,a,b]
  --> ⊢ ∀ b ∈ range nf, b ≠ j → shell (rr (b + 1)) (rr (b + 1 + 1)) (h b) z = 0
  refine fun i hi e => Set.indicator_of_notMem (fun k => ?_) _
  --> i : ℕ;  hi : i ∈ range nf;  e : i ≠ j;  k : z ∈ Norm.norm ⁻¹' Set.Ioc (rr (i + 1)) (rr (i + 1 + 1))
  --> ⊢ False
  rw [mem_range] at hi
  --> hi : i < nf
  rcases e.lt_or_gt with e|e
  --> e : i < j
  · linarith [k.2, rmono R (i:=i+1+1) (j:=j+1) (by omega) (by omega)]
  --> e : j < i
  · linarith [k.1, rmono R (i:=j+1+1) (j:=i+1) (by omega) (by omega)]
lemma shB (R : RM) (a : ℕ → ℝ) : BC fun z => ∑ j ∈ range nf, shell (rr (j+1)) (rr (j+1+1)) (fun _ => a j) z := BC.sum _ fun j h => shellB _ (R j (by grind)).2.1 continuous_const
lemma fkL (R : RM) (k) : ∫ z, fk k z*fk k z ≤ LK k := by
  refine (integral_mono ((shB R (ff · k)).mul (shB R (ff · k))).i (shB R fun j => ff j k^2/rr (j+1)^2).i fun z => ?_).trans_eq ?_
  --> z : Space
  --> ⊢ (∑ j ∈ range nf, shell (rr (j + 1)) (rr (j + 1 + 1)) (fun x => ff j k) z) * ∑ j ∈ range nf, shell (rr (j + 1)) (rr (j + 1 + 1)) (fun x => ff j k) z ≤ ∑ j ∈ range nf, shell (rr (j + 1)) (rr (j + 1 + 1)) (fun x => ff j k ^ 2 / rr (j + 1) ^ 2) z
  · dsimp only
    by_cases h : ∃ j<nf, rr (j+1) < ‖z‖ ∧ ‖z‖ ≤ rr (j+1+1)
    --> h : ∃ j < nf, rr (j + 1) < ‖z‖ ∧ ‖z‖ ≤ rr (j + 1 + 1)
    · obtain ⟨j,h,a,b⟩ := h
      --> j : ℕ;  h : j < nf;  a : rr (j + 1) < ‖z‖;  b : ‖z‖ ≤ rr (j + 1 + 1)
      have := (R j (by omega)).2.1
      --> this : 0 < rr (j + 1)
      rw [shs R _ h a b, shs R _ h a b, div_mul_div_comm, ← sq, ← div_div]; /-> ⊢ ff j k ^ 2 / ‖z‖ ^ 2 / ‖z‖ ^ 2 ≤ ff j k ^ 2 / rr (j + 1) ^ 2 / ‖z‖ ^ 2 -/ gcongr
    --> h : ¬∃ j < nf, rr (j + 1) < ‖z‖ ∧ ‖z‖ ≤ rr (j + 1 + 1)
    · have (g : ℕ → Space → ℝ) : ∑ j ∈ range nf, shell (rr (j+1)) (rr (j+1+1)) (g j) z = 0 := sum_eq_zero fun j hj => Set.indicator_of_notMem (by exact fun k => h ⟨j,mem_range.1 hj,k⟩) _
      simp [this]
  --> ⊢ ∫ (x : Space), ∑ j ∈ range nf, shell (rr (j + 1)) (rr (j + 1 + 1)) (fun x => ff j k ^ 2 / rr (j + 1) ^ 2) x = LK k
  · rw [integral_finset_sum _ fun j h => (shellB _ (R j (by grind)).2.1 continuous_const).i]
    --> ⊢ ∑ i ∈ range nf, ∫ (a : Space), shell (rr (i + 1)) (rr (i + 1 + 1)) (fun x => ff i k ^ 2 / rr (i + 1) ^ 2) a = LK k
    refine sum_congr rfl fun j h => ?_
    --> j : ℕ;  h : j ∈ range nf
    --> ⊢ ∫ (a : Space), shell (rr (j + 1)) (rr (j + 1 + 1)) (fun x => ff j k ^ 2 / rr (j + 1) ^ 2) a = 4 * π * ((rr (j + 1 + 1) - rr (j + 1)) * (ff j k ^ 2 / rr (j + 1) ^ 2))
    rw [shellI (R j (by grind)).2.1 (R (j+1) (by grind)).1.le continuous_const, mS.const, intervalIntegral.integral_const]; /-> ⊢ 4 * π * (rr (j + 1 + 1) - rr (j + 1)) • (ff j k ^ 2 / rr (j + 1) ^ 2) = … -/ rfl
lemma qqI (R : RM) {n} {ψ : X n → ℝ} (t : Test ψ) (O i) : Integrable fun x => qq (x i-O) (ψ x) fun k => D (ee i k) ψ x := by
  refine integrable_finset_sum _ fun j h => ?_
  --> j : ℕ;  h : j ∈ range nf
  --> ⊢ Integrable (fun x => shell (rr (j + 1)) (rr (j + 1 + 1)) (fun z => cq (j + 1) z (ψ x) fun k => D (ee i k) ψ x) (x i - O)) volume
  have p := (R j (by grind)).2.1
  --> p : 0 < rr (j + 1)
  have : Integrable fun x => (cq (j+1) (x i-O) (ψ x) fun k => D (ee i k) ψ x)/max (rr (j+1)) ‖x i-O‖^2 := by
    unfold cq; /-> ⊢ Integrable (fun x => (qa (j + 1) * (∑ k, (x i - O).ofLp k * (fun k => D (ee i k) ψ x) k) ^ 2 + qb (j + 1) * ((∑ k, (x i - O).ofLp k * (fun k => D (ee i k) ψ x) k) * ψ x) + qc (j + 1) * ψ x ^ 2 + qd (j + 1) * (‖x i - O‖ ^ 2 * ∑ k, (fun k => D (ee i k) ψ x) k ^ 2 - (∑ k, (x i - O).ofLp k * (fun k => D (ee i k) ψ x) k) ^ 2)) / max (rr (j + 1)) ‖x i - O‖ ^ 2) volume -/ exact Continuous.integrable_of_hasCompactSupport (Continuous.div₀ (by cont t) (by fun_prop) fun x => by positivity) (by csup t)
  refine (this.indicator (s:=(fun x : X n => ‖x i-O‖) ⁻¹' Set.Ioc (rr (j+1)) (rr (j+1+1))) (measurableSet_Ioc.preimage (by fun_prop))).congr (.of_forall fun x => ?_)
  --> x : X n
  --> ⊢ ((fun x => ‖x i - O‖) ⁻¹' Set.Ioc (rr (j + 1)) (rr (j + 1 + 1))).indicator (fun x => (cq (j + 1) (x i - O) (ψ x) fun k => D (ee i k) ψ x) / max (rr (j + 1)) ‖x i - O‖ ^ 2) x = … x
  simp only [shell, Set.indicator, Set.mem_preimage]; split_ifs with k
  --> k : ‖x i - O‖ ∈ Set.Ioc (rr (j + 1)) (rr (j + 1 + 1))
  --> ⊢ … = (cq (j + 1) (x i - O) (ψ x) fun k => D (ee i k) ψ x) / ‖x i - O‖ ^ 2
  · rw [max_eq_right k.1.le]
  --> k : ‖x i - O‖ ∉ Set.Ioc (rr (j + 1)) (rr (j + 1 + 1))  ⊢ 0 = 0
  · rfl
end S
end
noncomputable section
namespace S
open Finset Numerics Real
lemma dmax (p : ℕ) (x : ℝ) : HasDerivAt (fun x : ℝ => max x 0^(p+2)) ((p+2)*max x 0^(p+1)) x := …  -- left out, as it's proved elsewhere
lemma dspl (s p t) : HasDerivAt (spl s (p+2)) (-(p+2)*spl s (p+1) t) t := by
  refine (HasDerivAt.fun_sum fun k _ => ((dmax p _).comp t ((hasDerivAt_id' t).const_sub (knot k))).const_mul (cf s k)).congr_deriv ?_
  --> ⊢ ∑ i ∈ range nk, cf s i * ((↑p + 2) * max (knot i - t) 0 ^ (p + 1) * -1) = -(↑p + 2) * spl s (p + 1) t
  rw [spl, mul_sum]; /-> ⊢ … = ∑ i ∈ range nk, -(↑p + 2) * (cf s i * max (knot i - t) 0 ^ (p + 1)) -/ exact sum_congr rfl fun _ _ => by ring
lemma cspl (s p) : ContDiff ℝ 1 (spl s (p+2)) := contDiff_one_iff_deriv.2 ⟨fun t => (dspl s p t).differentiableAt, by
  --> ⊢ Continuous (deriv (spl s (p + 2)))
  rw [funext fun t => (dspl s p t).deriv]; unfold spl; /-> ⊢ Continuous fun t => -(↑p + 2) * ∑ k ∈ range nk, cf s k * max (knot k - t) 0 ^ (p + 1) -/ fun_prop⟩
section
variable {t x h a b r : ℝ}
lemma b1 (s) (H : |x-t| ≤ h) : |spl s 1 x-spl s 1 t| ≤ e1 s t h := by
  simp only [spl, ← sum_sub_distrib, ← mul_sub, pow_one]
  --> ⊢ |∑ x_1 ∈ range nk, cf s x_1 * (max (knot x_1 - x) 0 - max (knot x_1 - t) 0)| ≤ e1 s t h
  refine (abs_sum_le_sum_abs _ _).trans (sum_le_sum fun k _ => ?_)
  --> k : ℕ;  x✝ : k ∈ range nk
  --> ⊢ |cf s k * (max (knot k - x) 0 - max (knot k - t) 0)| ≤ |cf s k| * min h (max (knot k - t + h) 0)
  rw [abs_mul]; refine mul_le_mul_of_nonneg_left ?_ (abs_nonneg _)
  --> ⊢ |max (knot k - x) 0 - max (knot k - t) 0| ≤ min h (max (knot k - t + h) 0)
  rw [abs_le] at *; simp only [max_def, min_def]; split_ifs <;> constructor <;> linarith
lemma bs {s p e} (k : ∀ x, |x-t| ≤ h → |spl s (p+1) x-spl s (p+1) t| ≤ e) (H : |x-t| ≤ h) : |spl s (p+2) x-spl s (p+2) t| ≤ (p+2)*(|spl s (p+1) t|+e)*h := by
  have e0 := (abs_nonneg _).trans (k x H)
  --> e0 : 0 ≤ e
  refine ((convex_closedBall t h).norm_image_sub_le_of_norm_hasDerivWithin_le (C:=(p+2)*(|spl s (p+1) t|+e)) (fun y _ => (dspl s p y).hasDerivWithinAt) (fun y hy => ?_) (Metric.mem_closedBall_self ((abs_nonneg _).trans H)) (y:=x) H).trans (mul_le_mul_of_nonneg_left H (by positivity))
  --> y : ℝ;  hy : y ∈ Metric.closedBall t h
  --> ⊢ ‖-(↑p + 2) * spl s (p + 1) y‖ ≤ (↑p + 2) * (|spl s (p + 1) t| + e)
  rw [norm_mul, norm_neg, norm_of_nonneg (by positivity), norm_eq_abs]; gcongr
  --> ⊢ |spl s (p + 1) y| ≤ |spl s (p + 1) t| + e
  linarith [(abs_sub_abs_le_abs_sub _ _).trans (k y hy)]
lemma b2 (s) (H : |x-t| ≤ h) : |spl s 2 x-spl s 2 t| ≤ e2 s t h := (bs (p:=0) (fun _ => b1 s) H).trans_eq (by norm_num [e2])
lemma b3 (H : |x-t| ≤ h) : |spl 0 3 x-spl 0 3 t| ≤ e3 t h := (bs (p:=1) (fun _ => b2 0) H).trans_eq (by norm_num [e3])
lemma bm {y e} (H : |x-t| ≤ h) (K : |y-b| ≤ e) : |x*y-t*b| ≤ Numerics.em t h b e := by
  have := (abs_nonneg _).trans H
  --> this : 0 ≤ h
  rw [show x*y-t*b = t*(y-b)+(x-t)*b+(x-t)*(y-b) by ring]
  --> ⊢ |t * (y - b) + (x - t) * b + (x - t) * (y - b)| ≤ Numerics.em t h b e
  refine (abs_add_three _ _ _).trans ?_
  --> ⊢ |t * (y - b)| + |(x - t) * b| + |(x - t) * (y - b)| ≤ Numerics.em t h b e
  simp only [abs_mul, Numerics.em]; /-> ⊢ |t| * |y - b| + |x - t| * |b| + |x - t| * |y - b| ≤ |t| * e + h * |b| + h * e -/ gcongr
lemma bt (z : 0 ≤ a) (p : a ≤ r) (q : r ≤ b) : |r^2-tm a b| ≤ th a b := by
  rw [abs_le,tm,th]; /-> ⊢ -((b ^ 2 - a ^ 2) / 2) ≤ r ^ 2 - (b ^ 2 + a ^ 2) / 2 ∧ r ^ 2 - (b ^ 2 + a ^ 2) / 2 ≤ (b ^ 2 - a ^ 2) / 2 -/ constructor <;> nlinarith
lemma bb (H : |x-t| ≤ h) : |x*mp x-t*mp t| ≤ eb t h := bm H (by
  --> ⊢ |mp x - mp t| ≤ 12 * Numerics.em t h (spl 0 1 t) (e1 0 t h) + 15 * e2 0 t h + 2 * e1 1 t h
  have a := abs_le.1 (bm H (b1 0 H)); have b := abs_le.1 (b2 0 H); have c := abs_le.1 (b1 1 H)
  --> a : -Numerics.em t h (spl 0 1 t) (e1 0 t h) ≤ x * spl 0 1 x - t * spl 0 1 t ∧ x * spl 0 1 x - t * spl 0 1 t ≤ Numerics.em t h (spl 0 1 t) (e1 0 t h)
  --> b : -e2 0 t h ≤ spl 0 2 x - spl 0 2 t ∧ spl 0 2 x - spl 0 2 t ≤ e2 0 t h
  --> c : -e1 1 t h ≤ spl 1 1 x - spl 1 1 t ∧ spl 1 1 x - spl 1 1 t ≤ e1 1 t h
  simp only [mp,abs_le]; /-> ⊢ -(… + 2 * e1 1 t h) ≤ 12 * (x * spl 0 1 x) - 15 * spl 0 2 x - 2 * spl 1 1 x - (12 * (t * spl 0 1 t) - 15 * spl 0 2 t - 2 * spl 1 1 t) ∧ 12 * (x * spl 0 1 x) - 15 * spl 0 2 x - 2 * spl 1 1 x - (12 * (t * spl 0 1 t) - 15 * spl 0 2 t - 2 * spl 1 1 t) ≤ 12 * Numerics.em t h (spl 0 1 t) (e1 0 t h) + 15 * e2 0 t h + 2 * e1 1 t h -/ constructor <;> linarith)
def G (r : ℝ) := spl 0 3 (r^2)
def W (r : ℝ) := spl 1 2 (r^2)
lemma bnd (z : 0 ≤ a) (p : a ≤ r) (q : r ≤ b) : Gl a b ≤ G r ∧ G r ≤ Gh a b ∧ Wl a b ≤ W r ∧ W r ≤ Wh a b ∧ gl a b ≤ gp (r^2) := by
  have H := bt z p q
  --> H : |r ^ 2 - tm a b| ≤ th a b
  have h1 := abs_le.1 (b3 H); have h2 := abs_le.1 (b2 1 H); have h3 := abs_le.1 (bm H (b2 0 H))
  --> h1 : -e3 (tm a b) (th a b) ≤ spl 0 3 (r ^ 2) - spl 0 3 (tm a b) ∧ spl 0 3 (r ^ 2) - spl 0 3 (tm a b) ≤ e3 (tm a b) (th a b)
  --> h2 : -e2 1 (tm a b) (th a b) ≤ spl 1 2 (r ^ 2) - spl 1 2 (tm a b) ∧ spl 1 2 (r ^ 2) - spl 1 2 (tm a b) ≤ e2 1 (tm a b) (th a b)
  --> h3 : -Numerics.em (tm a b) (th a b) (spl 0 2 (tm a b)) (e2 0 (tm a b) (th a b)) ≤ r ^ 2 * spl 0 2 (r ^ 2) - tm a b * spl 0 2 (tm a b) ∧ r ^ 2 * spl 0 2 (r ^ 2) - tm a b * spl 0 2 (tm a b) ≤ Numerics.em (tm a b) (th a b) (spl 0 2 (tm a b)) (e2 0 (tm a b) (th a b))
  simp only [Gl,Gh,Wl,Wh,gl,gp,egp,G,W]; refine ⟨?_,?_,?_,?_,?_⟩ <;> linarith
lemma gmv {s} (z : 0 ≤ a) (p : a ≤ r) (l : r ≤ s) (q : s ≤ b) : gl a b*(s-r) ≤ gg s-gg r := by
  have d r : HasDerivAt gg (gp (r^2)) r := ((hasDerivAt_id' r).fun_mul ((dspl 0 1 _).comp r (hasDerivAt_pow 2 r))).congr_deriv (by norm_num [gp]; /-> p : a ≤ r✝;  l : r✝ ≤ s  ⊢ spl 0 3 (r ^ 2) + -(r * (3 * spl 0 2 (r ^ 2) * (2 * r))) = spl 0 3 (r ^ 2) - 6 * (r ^ 2 * spl 0 2 (r ^ 2)) -/ ring)
  have := ftc l (fun r => (d r).fun_neg) (continuous_const (y:= -gl a b)) fun x hx => neg_le_neg (bnd z (p.trans hx.1.le) (hx.2.le.trans q)).2.2.2.2
  --> this : -gg s - -gg r ≤ ∫ (x : ℝ) in r..s, -gl a b
  simp at this; /-> this : gg r + (s - r) * gl a b ≤ gg s -/ linarith
end
def Cell (i : ℕ) (r : ℝ) : Prop := i<nc ∧ 0 ≤ rc i ∧ rc i ≤ r ∧ r ≤ rc (i+1)
lemma ddok {i j r s} (a : Cell i r) (b : Cell j s) : dd i j*(r-s)^2 ≤ (gg r-gg s)*(r-s) := by
  obtain ⟨-,a0,a1,a2⟩ := a; obtain ⟨-,b0,b1,b2⟩ := b
  --> a0 : 0 ≤ rc i;  a1 : rc i ≤ r;  a2 : r ≤ rc (i + 1);  b0 : 0 ≤ rc j;  b1 : rc j ≤ s
  --> b2 : s ≤ rc (j + 1)
  unfold dd; split_ifs with h
  --> h : rc (j + 1) < rc i
  --> ⊢ dd0 i j ((cv i - cv (j + 1)) / (rc i - rc (j + 1))) * (r - s) ^ 2 ≤ (gg r - gg s) * (r - s)
  · have g := sub_pos.2 h
    --> g : 0 < rc i - rc (j + 1)
    rw [sq, ← mul_assoc]; refine mul_le_mul_of_nonneg_right ?_ (by linarith)
    --> ⊢ dd0 i j ((cv i - cv (j + 1)) / (rc i - rc (j + 1))) * (r - s) ≤ gg r - gg s
    have e := div_mul_cancel₀ (cv i-cv (j+1)) g.ne'
    --> e : (cv i - cv (j + 1)) / (rc i - rc (j + 1)) * (rc i - rc (j + 1)) = cv i - cv (j + 1)
    generalize (cv i-cv (j+1))/(rc i-rc (j+1)) = d at *
    --> d : ℝ;  e : d * (rc i - rc (j + 1)) = cv i - cv (j + 1)  ⊢ dd0 i j d * (r - s) ≤ gg r - gg s
    have p := gmv a0 le_rfl a1 a2; have q := gmv b0 b1 b2 le_rfl
    --> p : gl (rc i) (rc (i + 1)) * (r - rc i) ≤ gg r - gg (rc i)
    --> q : gl (rc j) (rc (j + 1)) * (rc (j + 1) - s) ≤ gg (rc (j + 1)) - gg s
    have u : (d-cg i)*(r-rc i) ≤ max (d-cg i) 0*(rc (i+1)-rc i) := mul_le_mul (le_max_left _ _) (by linarith) (by linarith) (le_max_right _ _)
    have v : (d-cg j)*(rc (j+1)-s) ≤ max (d-cg j) 0*(rc (j+1)-rc j) := mul_le_mul (le_max_left _ _) (by linarith) (by linarith) (le_max_right _ _)
    have := sub_nonneg.2 (a1.trans a2); have := sub_nonneg.2 (b1.trans b2)
    --> this✝ : 0 ≤ rc (i + 1) - rc i;  this : 0 ≤ rc (j + 1) - rc j
    have w := le_mul_of_one_le_right (a:=max (d-cg i) 0*(rc (i+1)-rc i)+max (d-cg j) 0*(rc (j+1)-rc j)) (by positivity) ((one_le_div (a:=r-s) g).2 (by linarith))
    --> w : max (d - cg i) 0 * (rc (i + 1) - rc i) + max (d - cg j) 0 * (rc (j + 1) - rc j) ≤ (max (d - cg i) 0 * (rc (i + 1) - rc i) + max (d - cg j) 0 * (rc (j + 1) - rc j)) * ((r - s) / (rc i - rc (j + 1)))
    simp only [dd0,cg,cv] at u v w e ⊢; linear_combination p+q+u+v+w+e
  --> h : ¬rc (j + 1) < rc i
  --> ⊢ gl (min (rc i) (rc j)) (max (rc (i + 1)) (rc (j + 1))) * (r - s) ^ 2 ≤ (gg r - gg s) * (r - s)
  · rcases le_total r s with l|l
    --> l : r ≤ s
    · linarith [mul_le_mul_of_nonneg_right (gmv (le_min a0 b0) (min_le_of_left_le a1) l (le_max_of_le_right (b:=rc (i+1)) b2)) (sub_nonneg.2 l)]
    --> l : s ≤ r
    · linarith [mul_le_mul_of_nonneg_right (gmv (le_min a0 b0) (min_le_of_right_le b1) l (le_max_of_le_left (c:=rc (j+1)) a2)) (sub_nonneg.2 l)]
lemma precok {k0 k1 k2 d lo hi A B x} (n) : ∀ c h, Numerics.prec n c h k0 k1 k2 d lo hi A B = 0 → |x-c| ≤ h → c+h ≤ 1 → ∃ c h, 0 ≤ ptest c h k0 k1 k2 d lo hi A B ∧ |x-c| ≤ h ∧ c+h ≤ 1 := by
  induction n with
  --> ⊢ ∀ (c h : ℝ), prec 0 c h k0 k1 k2 d lo hi A B = 0 → …
  | zero => intro c h H; rw [Numerics.prec] at H; /-> c h : ℝ;  H : (if 0 = 0 then 1 else if 0 ≤ ptest c h k0 k1 k2 d lo hi A B then 0 else prec (0 - 1) (c - h / 2) (h / 2) k0 k1 k2 d lo hi A B + prec (0 - 1) (c + h / 2) (h / 2) k0 k1 k2 d lo hi A B) = 0 -/ simp at H
  | succ n ih =>
    --> ih : ∀ (c h : ℝ), prec n c h k0 k1 k2 d lo hi A B = 0 → |x - c| ≤ h → c + h ≤ 1 → ∃ c h, 0 ≤ ptest c h k0 k1 k2 d lo hi A B ∧ |x - c| ≤ h ∧ c + h ≤ 1
    --> ⊢ ∀ (c h : ℝ), prec (n + 1) c h k0 k1 k2 d lo hi A B = 0 → …
    intro c h H a b
    --> c h : ℝ;  H : prec (n + 1) c h k0 k1 k2 d lo hi A B = 0;  a : |x - c| ≤ h;  b : c + h ≤ 1
    rw [Numerics.prec, if_neg (by simp)] at H
    --> H : (if 0 ≤ ptest c h k0 k1 k2 d lo hi A B then 0 else prec (n + 1 - 1) (c - h / 2) (h / 2) k0 k1 k2 d lo hi A B + prec (n + 1 - 1) (c + h / 2) (h / 2) k0 k1 k2 d lo hi A B) = 0
    split_ifs at H with k
    --> k : 0 ≤ ptest c h k0 k1 k2 d lo hi A B;  H : 0 = 0
    · exact ⟨c,h,k,a,b⟩
    --> k : ¬0 ≤ ptest c h k0 k1 k2 d lo hi A B
    --> H : prec (n + 1 - 1) (c - h / 2) (h / 2) k0 k1 k2 d lo hi A B + prec (n + 1 - 1) (c + h / 2) (h / 2) k0 k1 k2 d lo hi A B = 0
    rw [Nat.add_eq_zero_iff] at H; rw [abs_le] at a
    --> a : -h ≤ x - c ∧ x - c ≤ h
    --> H : prec (n + 1 - 1) (c - h / 2) (h / 2) k0 k1 k2 d lo hi A B = 0 ∧ prec (n + 1 - 1) (c + h / 2) (h / 2) k0 k1 k2 d lo hi A B = 0
    rcases le_total x c with l|l
    --> l : x ≤ c
    · exact ih _ _ H.1 (abs_le.2 ⟨by linarith, by linarith⟩) (by linarith)
    --> l : c ≤ x
    · exact ih _ _ H.2 (abs_le.2 ⟨by linarith, by linarith⟩) (by linarith)
def kn (r s d : ℝ) := W r+W s+2*eps+(G r+G s)/2*(1-(r-s)^2/d^2)+(gg r-gg s)*(r-s)/d^2
def k0 (i j : ℕ) (c : ℝ) := KK 0 i j+KK 1 i j*c+KK 2 i j*(c^2-1/3)
lemma pairin (F : Facts) {i j r s d x} (a : Cell i r) (b : Cell j s) (l : j ≤ i) (d0 : 0<d) (hx : |x| ≤ 1) (e : d^2 = (r-s)^2+2*r*s*(1-x)) : k0 i j x*d ≤ kn r s d := by
  obtain ⟨c,h,T,u,v⟩ := precok (x:=x) _ _ _ (F.2.2.2.2.1 i a.1 j (by omega)) (by simpa) (by simp)
  --> c h : ℝ
  --> T : 0 ≤ ptest c h (KK 0 i j - KK 2 i j / 3) (KK 1 i j) (KK 2 i j) (max (rc (i + 1) - rc j) (rc (j + 1) - rc i) ^ 2) (2 * rc i * rc j) (2 * rc (i + 1) * rc (j + 1)) (cW i + cW j + (cG i + cG j) / 2) (max ((cG i + cG j) / 2 - dd i j) 0)
  --> u : |x - c| ≤ h;  v : c + h ≤ 1
  have DD := div_le_div_of_nonneg_right (ddok a b) (sq_nonneg d)
  --> DD : dd i j * (r - s) ^ 2 / d ^ 2 ≤ (gg r - gg s) * (r - s) / d ^ 2
  obtain ⟨ai,a0,a1,a2⟩ := a; obtain ⟨bi,b0,b1,b2⟩ := b
  --> ai : i < nc;  a0 : 0 ≤ rc i;  a1 : rc i ≤ r;  a2 : r ≤ rc (i + 1);  bi : j < nc;  b0 : 0 ≤ rc j
  --> b1 : rc j ≤ s;  b2 : s ≤ rc (j + 1)
  obtain ⟨g1,-,w1,-⟩ := bnd a0 a1 a2; obtain ⟨g2,-,w2,-⟩ := bnd b0 b1 b2
  --> g1 : Gl (rc i) (rc (i + 1)) ≤ G r;  w1 : Wl (rc i) (rc (i + 1)) ≤ W r
  --> g2 : Gl (rc j) (rc (j + 1)) ≤ G s;  w2 : Wl (rc j) (rc (j + 1)) ≤ W s
  have r0 := a0.trans a1; have s0 := b0.trans b1; have r2 := r0.trans a2; have s2 := s0.trans b2
  --> r0 : 0 ≤ r;  s0 : 0 ≤ s;  r2 : 0 ≤ rc (i + 1);  s2 : 0 ≤ rc (j + 1)
  have m0 : 0 < max (rc (i+1)-rc j) (rc (j+1)-rc i)^2 := pow_pos (by by_contra! k; rw [max_le_iff] at k; linarith [(F.2.1 i ai).2, (F.2.1 j bi).2]) 2
  have m1 : (r-s)^2 ≤ max (rc (i+1)-rc j) (rc (j+1)-rc i)^2 := sq_le_sq' (neg_le.1 (le_max_of_le_right (by linarith))) (le_max_of_le_left (by linarith))
  generalize max (rc (i+1)-rc j) (rc (j+1)-rc i)^2 = m at *
  --> m : ℝ
  --> T : 0 ≤ ptest c h (KK 0 i j - KK 2 i j / 3) (KK 1 i j) (KK 2 i j) m (2 * rc i * rc j) (2 * rc (i + 1) * rc (j + 1)) (cW i + cW j + (cG i + cG j) / 2) …
  --> m0 : 0 < m;  m1 : (r - s) ^ 2 ≤ m
  have u' := abs_le.1 u
  --> u' : -h ≤ x - c ∧ x - c ≤ h
  have x1 : 0 ≤ 1-x := by linarith [le_abs_self x]
  have c1 : 0 ≤ 1-c-h := by linarith
  have t1 : (r-s)^2/d^2 ≤ 1 := div_le_one_of_le₀ (e ▸ le_add_of_nonneg_right (by positivity)) (sq_nonneg _)
  have t2 : (r-s)^2/d^2 ≤ m/(m+2*rc i*rc j*(1-c-h)) := by
    rw [div_le_div_iff₀ (by positivity) (by positivity), e]
    --> ⊢ (r - s) ^ 2 * (m + 2 * rc i * rc j * (1 - c - h)) ≤ m * ((r - s) ^ 2 + 2 * r * s * (1 - x))
    have q : 1-c-h ≤ 1-x := by linarith
    have : (r-s)^2*(2*rc i*rc j*(1-c-h)) ≤ m*(2*r*s*(1-x)) := by gcongr ?_*(2*?_*?_*?_)
    linarith
  have dh : d ≤ √(m+2*rc (i+1)*rc (j+1)*(1-c+h)) := le_sqrt_of_sq_le (by rw [e]; gcongr; /-> ⊢ 1 - x ≤ 1 - c + h -/ linarith)
  have po (p q w : ℝ) : (p+q*x+w*x^2)*d ≤ max (p+q*c+w*c^2+|q+2*w*c| *h+|w| *h^2) 0*√(m+2*rc (i+1)*rc (j+1)*(1-c+h)) := by
    refine mul_le_mul (le_max_of_le_left ?_) dh d0.le (le_max_right _ _)
    --> ⊢ p + q * x + w * x ^ 2 ≤ p + q * c + w * c ^ 2 + |q + 2 * w * c| * h + |w| * h ^ 2
    have : (q+2*w*c)*(x-c) ≤ |q+2*w*c| *h := (le_abs_self _).trans (by rw [abs_mul]; /-> ⊢ |q + 2 * w * c| * |x - c| ≤ |q + 2 * w * c| * h -/ gcongr)
    have : w*(x-c)^2 ≤ |w| *h^2 := (le_abs_self _).trans (by rw [abs_mul,abs_pow]; /-> ⊢ |w| * |x - c| ^ 2 ≤ |w| * h ^ 2 -/ gcongr)
    linarith
  have p1 := po (KK 0 i j-KK 2 i j/3) (KK 1 i j) (KK 2 i j)
  --> p1 : (KK 0 i j - KK 2 i j / 3 + KK 1 i j * x + KK 2 i j * x ^ 2) * d ≤ max (KK 0 i j - KK 2 i j / 3 + KK 1 i j * c + KK 2 i j * c ^ 2 + |KK 1 i j + 2 * KK 2 i j * c| * h + |KK 2 i j| * h ^ 2) 0 * √(m + 2 * rc (i + 1) * rc (j + 1) * (1 - c + h))
  have p2 := mul_le_mul (le_max_left ((cG i+cG j)/2-dd i j) 0) t2 (by positivity) (le_max_right _ _)
  --> p2 : ((cG i + cG j) / 2 - dd i j) * ((r - s) ^ 2 / d ^ 2) ≤ max ((cG i + cG j) / 2 - dd i j) 0 * (m / (m + 2 * rc i * rc j * (1 - c - h)))
  have p3 := mul_le_mul_of_nonneg_right (add_le_add g1 g2) (sub_nonneg.2 t1)
  --> p3 : (Gl (rc i) (rc (i + 1)) + Gl (rc j) (rc (j + 1))) * (1 - (r - s) ^ 2 / d ^ 2) ≤ (G r + G s) * (1 - (r - s) ^ 2 / d ^ 2)
  simp only [ptest,k0,kn,cG,cW] at T p2 ⊢
  --> T : 0 ≤ Wl (rc i) (rc (i + 1)) + eps + (Wl (rc j) (rc (j + 1)) + eps) + (Gl (rc i) (rc (i + 1)) + Gl (rc j) (rc (j + 1))) / 2 - m / (m + 2 * rc i * rc j * (1 - c - h)) * max ((Gl (rc i) (rc (i + 1)) + Gl (rc j) (rc (j + 1))) / 2 - dd i j) 0 - max (KK 0 i j - KK 2 i j / 3 + KK 1 i j * c + KK 2 i j * c ^ 2 + |KK 1 i j + 2 * KK 2 i j * c| * h + |KK 2 i j| * h ^ 2) 0 * √(m + 2 * rc (i + 1) * rc (j + 1) * (1 - c + h))
  --> p2 : ((Gl (rc i) (rc (i + 1)) + Gl (rc j) (rc (j + 1))) / 2 - dd i j) * ((r - s) ^ 2 / d ^ 2) ≤ max ((Gl (rc i) (rc (i + 1)) + Gl (rc j) (rc (j + 1))) / 2 - dd i j) 0 * …
  --> ⊢ (KK 0 i j + KK 1 i j * x + KK 2 i j * (x ^ 2 - 1 / 3)) * d ≤ W r + W s + 2 * eps + (G r + G s) / 2 * (1 - (r - s) ^ 2 / d ^ 2) + (gg r - gg s) * (r - s) / d ^ 2
  linear_combination T+p1+p2+p3/2+w1+w2+DD
lemma spl0 (F : Facts) {r} (h : rc nc ≤ r) (s p) : spl s (p+1) (r^2) = 0 := sum_eq_zero fun k hk => by
  --> ⊢ cf s k * max (knot k - r ^ 2) 0 ^ (p + 1) = 0
  have z : 0 < rc nc := F.1.2.2.1 ▸ (F.2.2.1 nf (by simp)).2.1
  simp [(F.1.2.2.2.2 k (mem_range.1 hk)).trans (pow_le_pow_left₀ z.le h 2)]
def Loc (i : ℕ) (r : ℝ) : Prop := Cell i r ∨ i = nc ∧ rc nc ≤ r
lemma Wpos (F : Facts) {i r} (a : Loc i r) : 0 ≤ W r+eps := by
  rcases a with ⟨h,a,b,c⟩|a
  --> h : i < nc;  a : 0 ≤ rc i;  b : rc i ≤ r;  c : r ≤ rc (i + 1)
  · have := (F.2.2.2.1 i h).1; unfold cW at this; /-> this : 0 ≤ Wl (rc i) (rc (i + 1)) + eps -/ linarith [(bnd a b c).2.2.1]
  --> a : i = nc ∧ rc nc ≤ r
  · norm_num [W, spl0 F a.2, eps]
lemma pairout (F : Facts) {j r s d} (a : rc nc ≤ r) (b : Loc j s) (e : (r-s)^2 ≤ d^2) : 0 ≤ kn r s d := by
  rcases b with b|b; swap
  --> b : j = nc ∧ rc nc ≤ s
  · norm_num [kn,W,G,gg,spl0 F a,spl0 F b.2,eps]
  --> b : Cell j s
  have n : nc-1+1 = nc := Nat.sub_add_cancel F.1.1
  have l := F.2.1 (nc-1) (by omega)
  --> l : 0 ≤ rc (nc - 1) ∧ rc (nc - 1) < rc (nc - 1 + 1)
  have DD := ddok (i:=nc-1) ⟨by omega,l.1,l.2.le,le_rfl⟩ b
  --> DD : dd (nc - 1) j * (rc (nc - 1 + 1) - s) ^ 2 ≤ (gg (rc (nc - 1 + 1)) - gg s) * (rc (nc - 1 + 1) - s)
  obtain ⟨h1,h2,h3⟩ := F.2.2.2.1 j b.1
  --> h1 : 0 ≤ cW j;  h2 : 0 ≤ cW j + dd (nc - 1) j;  h3 : 0 ≤ cW j + cG j / 2
  have z : gg (rc nc) = 0 := by simp [gg,spl0 F le_rfl]
  rw [n,z] at DD
  --> DD : dd (nc - 1) j * (rc nc - s) ^ 2 ≤ (0 - gg s) * (rc nc - s)
  have q : -cW j*(r-s)^2 ≤ (0-gg s)*(r-s) := by
    rcases le_or_gt (rc nc) s with k|k
    --> k : rc nc ≤ s
    · simp [gg,spl0 F k]; /-> ⊢ 0 ≤ cW j * (r - s) ^ 2 -/ positivity
    --> k : s < rc nc
    have : -cW j*(rc nc-s) ≤ 0-gg s := le_of_mul_le_mul_right (by linarith [mul_nonneg h2 (sq_nonneg (rc nc-s))]) (sub_pos.2 k)
    rw [sq,← mul_assoc]; /-> ⊢ -cW j * (r - s) * (r - s) ≤ (0 - gg s) * (r - s) -/ exact mul_le_mul_of_nonneg_right (by linarith [mul_le_mul_of_nonneg_left a h1]) (by linarith)
  obtain ⟨g,-,w,-⟩ := bnd b.2.1 b.2.2.1 b.2.2.2
  --> g : Gl (rc j) (rc (j + 1)) ≤ G s;  w : Wl (rc j) (rc (j + 1)) ≤ W s
  have p := mul_nonneg (a:=cW j+G s/2) (by unfold cG at h3; linarith) (sub_nonneg.2 (div_le_one_of_le₀ e (sq_nonneg _)))
  --> p : 0 ≤ (cW j + G s / 2) * (1 - (r - s) ^ 2 / d ^ 2)
  have q := div_le_div_of_nonneg_right q (sq_nonneg d)
  --> q : -cW j * (r - s) ^ 2 / d ^ 2 ≤ (0 - gg s) * (r - s) / d ^ 2
  have e0 : 0 ≤ eps := by norm_num [eps]
  simp only [kn,W,G,gg,spl0 F a,cW] at p q w ⊢; /-> w : Wl (rc j) (rc (j + 1)) ≤ spl 1 2 (s ^ 2);  p : 0 ≤ (Wl (rc j) (rc (j + 1)) + eps + spl 0 3 (s ^ 2) / 2) * (1 - (r - s) ^ 2 / d ^ 2);  q : -(Wl (rc j) (rc (j + 1)) + eps) * (r - s) ^ 2 / d ^ 2 ≤ (0 - s * spl 0 3 (s ^ 2)) * (r - s) / d ^ 2  ⊢ 0 ≤ 0 + spl 1 2 (s ^ 2) + 2 * eps + (0 + spl 0 3 (s ^ 2)) / 2 * (1 - (r - s) ^ 2 / d ^ 2) + (r * 0 - s * spl 0 3 (s ^ 2)) * (r - s) / d ^ 2 -/ linear_combination p+q+w+e0
def fe (l i k : ℕ) := if i<nc then ft l i k else 0
def KE (l i j : ℕ) := ∑ k ∈ range nb, fe l i k*fe l j k
def ke (i j : ℕ) (c : ℝ) := KE 0 i j+KE 1 i j*c+KE 2 i j*(c^2-1/3)
lemma pairall (F : Facts) {i j r s d x} (a : Loc i r) (b : Loc j s) (d0 : 0<d) (hx : |x| ≤ 1) (e : d^2 = (r-s)^2+2*r*s*(1-x)) (e' : (r-s)^2 ≤ d^2) : ke i j x*d ≤ kn r s d := by
  wlog l : j ≤ i generalizing i j r s
  --> this : ∀ {i j : ℕ} {r s : ℝ}, Loc i r → Loc j s → d ^ 2 = (r - s) ^ 2 + 2 * r * s * (1 - x) → (r - s) ^ 2 ≤ d ^ 2 → j ≤ i → ke i j x * d ≤ kn r s d
  --> l : ¬j ≤ i
  · have := this b a (by linarith) (by linarith) (by omega)
    --> this : ke j i x * d ≤ kn s r d
    simp only [ke,KE,kn, mul_comm (fe _ j _)] at this ⊢; linear_combination this
  --> l : j ≤ i
  rcases a with a|a
  --> a : Cell i r
  · have b := b.resolve_right (by have := a.1; /-> this : i < nc  ⊢ ¬(j = nc ∧ rc nc ≤ s) -/ omega)
    --> b : Cell j s
    simpa only [ke,KE,fe,k0,KK,a.1,b.1,if_true] using pairin F a b l d0 hx e
  --> a : i = nc ∧ rc nc ≤ r
  · simpa [ke,KE,fe,a.1] using pairout F a.2 b e'
def ue (i : ℕ) := if i<nc then uu i else 0
lemma kpsd {n} (I : Fin n → ℕ) (v : Fin n → Fin 3 → ℝ) (h : ∀ a, ∑ p, v a p*v a p = 1) :
    2*∑ a, ue (I a)-∑ k ∈ range nb, cc k^2 ≤ ∑ a, ∑ b ∈ univ.erase a, ke (I a) (I b) (∑ p, v a p*v b p) := by
  let P (f : Fin n → Fin n → ℝ) := 0 ≤ ∑ a, ∑ b, f a b
  have ps {ι : Type} (s : Finset ι) (f : ι → Fin n → Fin n → ℝ) : ∑ a, ∑ b, ∑ i ∈ s, f i a b = ∑ i ∈ s, ∑ a, ∑ b, f i a b := by
    rw [sum_comm (s:=s)]; /-> ⊢ ∑ a, ∑ b, ∑ i ∈ s, f i a b = ∑ y, ∑ x ∈ s, ∑ b, f x y b -/ exact sum_congr rfl fun _ _ => sum_comm
  have p1 (f : Fin n → ℝ) : 0 ≤ ∑ a, ∑ b, f a*f b := by rw [← sum_mul_sum]; /-> ⊢ 0 ≤ (∑ i, f i) * ∑ j, f j -/ exact mul_self_nonneg _
  have e a b : ke (I a) (I b) (∑ p, v a p*v b p) = ∑ k ∈ range nb, (fe 0 (I a) k*fe 0 (I b) k+∑ p, (fe 1 (I a) k*v a p)*(fe 1 (I b) k*v b p)+∑ p : Fin 3×Fin 3, (fe 2 (I a) k*(v a p.1*v a p.2-if p.1=p.2 then 1/3 else 0))*(fe 2 (I b) k*(v b p.1*v b p.2-if p.1=p.2 then 1/3 else 0))) := by
    simp only [ke,KE,Fintype.sum_prod_type,Fin.sum_univ_three,sum_mul,← sum_add_distrib] at h ⊢
    --> h : ∀ (a : Fin n), v a 0 * v a 0 + v a 1 * v a 1 + v a 2 * v a 2 = 1  ⊢ (long)
    refine sum_congr rfl fun k _ => ?_
    --> k : ℕ;  x✝ : k ∈ range nb  ⊢ (long)
    simp; linear_combination fe 2 (I a) k*fe 2 (I b) k/3*(h a+h b)
  have u i : ue i = ∑ k ∈ range nb, cc k*fe 0 i k-ke i i 1/2 := by
    by_cases h : i<nc <;> simp [ue,uu,ke,KE,KK,fe,h]; /-> h : i < nc  ⊢ 2 / 3 * ∑ k ∈ range nb, ft 2 i k * ft 2 i k = (∑ k ∈ range nb, ft 2 i k * ft 2 i k) * (1 - 3⁻¹) -/ ring
  have : ∑ k ∈ range nb, (2*∑ a, cc k*fe 0 (I a) k-cc k^2) ≤ ∑ a, ∑ b, ke (I a) (I b) (∑ p, v a p*v b p) := by
    simp only [e]; rw [ps]; refine sum_le_sum fun k _ => ?_
    --> k : ℕ;  x✝ : k ∈ range nb
    --> ⊢ 2 * ∑ a, cc k * fe 0 (I a) k - cc k ^ 2 ≤ ∑ a, ∑ b, (fe 0 (I a) k * fe 0 (I b) k + ∑ p, fe 1 (I a) k * v a p * (fe 1 (I b) k * v b p) + ∑ p, fe 2 (I a) k * (v a p.1 * v a p.2 - if p.1 = p.2 then 1 / 3 else 0) * (fe 2 (I b) k * (v b p.1 * v b p.2 - if p.1 = p.2 then 1 / 3 else 0)))
    simp only [sum_add_distrib]
    --> ⊢ … ≤ ∑ x, ∑ x_1, fe 0 (I x) k * fe 0 (I x_1) k + ∑ x, ∑ x_1, ∑ p, fe 1 (I x) k * v x p * (fe 1 (I x_1) k * v x_1 p) + ∑ x, ∑ x_1, ∑ p, fe 2 (I x) k * (v x p.1 * v x p.2 - if p.1 = p.2 then 1 / 3 else 0) * (fe 2 (I x_1) k * (v x_1 p.1 * v x_1 p.2 - if p.1 = p.2 then 1 / 3 else 0))
    refine le_add_of_le_of_nonneg (le_add_of_le_of_nonneg ?_ ?_) ?_
    --> ⊢ 2 * ∑ a, cc k * fe 0 (I a) k - cc k ^ 2 ≤ ∑ x, ∑ x_1, fe 0 (I x) k * fe 0 (I x_1) k
    · rw [← sum_mul_sum, ← mul_sum]; /-> ⊢ 2 * (cc k * ∑ i, fe 0 (I i) k) - cc k ^ 2 ≤ (∑ i, fe 0 (I i) k) * ∑ j, fe 0 (I j) k -/ linarith [sq_nonneg (cc k-∑ a, fe 0 (I a) k)]
    --> ⊢ 0 ≤ ∑ x, ∑ x_1, ∑ p, fe 1 (I x) k * v x p * (fe 1 (I x_1) k * v x_1 p)
    all_goals (rw [ps]; exact sum_nonneg fun _ _ => p1 _)
  rw [sum_sub_distrib, ← mul_sum, sum_comm] at this
  --> this : 2 * ∑ y, ∑ x ∈ range nb, cc x * fe 0 (I y) x - ∑ x ∈ range nb, cc x ^ 2 ≤ …
  simp only [sum_erase_eq_sub (mem_univ _), u, h, sum_sub_distrib, ← sum_div]; /-> ⊢ 2 * (∑ x, ∑ k ∈ range nb, cc k * fe 0 (I x) k - (∑ i, ke (I i) (I i) 1) / 2) - ∑ k ∈ range nb, cc k ^ 2 ≤ ∑ x, ∑ b, ke (I x) (I b) (∑ p, v x p * v b p) - ∑ i, ke (I i) (I i) 1 -/ linarith
lemma lne (x y z) : ln x y z = ‖(!₂[x,y,z] : Space)‖ := by simp [ln, EuclideanSpace.norm_eq, Fin.sum_univ_three]
def NP (k : ℕ) : Space := !₂[nx k, ny k, nz k]
lemma nZ0 (k) : 0 ≤ nZ k := Nat.cast_nonneg _
lemma boxok {a b A G v : ℝ} (p : Space) (a0 : 0 ≤ a) (pa : a ≤ ‖p‖) (pb : ‖p‖ ≤ b) (A0 : 0 ≤ A) (hn : ∀ k<10, b<nd k) (n) :
    ∀ x y z h, Numerics.box n x y z h a b A G v = 0 → |p 0-x| ≤ h → |p 1-y| ≤ h → |p 2-z| ≤ h → ∑ k ∈ range 10, nZ k*(A/‖p-NP k‖-G*(nd k^2-‖p‖^2)/‖p-NP k‖^3) ≤ v := by
  induction n with
  --> ⊢ ∀ (x y z h : ℝ), Numerics.box 0 x y z h a b A G v = 0 → …
  | zero => intro x y z h H; rw [Numerics.box] at H; /-> x y z h : ℝ;  H : (if 0 = 0 then 1 else if ln x y z + 1.733 * h < a ∨ b < ln x y z - 1.733 * h ∨ vb x y z (1.733 * h) a b A G ≤ v then 0 else ∑ i ∈ range 2, ∑ j ∈ range 2, ∑ k ∈ range 2, Numerics.box (0 - 1) (sh x h i) (sh y h j) (sh z h k) (h / 2) a b A G v) = 0 -/ simp at H
  | succ n ih =>
    --> ih : ∀ (x y z h : ℝ), Numerics.box n x y z h a b A G v = 0 → |p.ofLp 0 - x| ≤ h → |p.ofLp 1 - y| ≤ h → |p.ofLp 2 - z| ≤ h → ∑ k ∈ range 10, nZ k * (A / ‖p - NP k‖ - G * (nd k ^ 2 - ‖p‖ ^ 2) / ‖p - NP k‖ ^ 3) ≤ v
    --> ⊢ ∀ (x y z h : ℝ), Numerics.box (n + 1) x y z h a b A G v = 0 → …
    intro x y z h H hx hy hz
    --> x y z h : ℝ;  H : Numerics.box (n + 1) x y z h a b A G v = 0;  hx : |p.ofLp 0 - x| ≤ h
    --> hy : |p.ofLp 1 - y| ≤ h;  hz : |p.ofLp 2 - z| ≤ h
    rw [Numerics.box, if_neg (by simp)] at H
    --> H : (if ln x y z + 1.733 * h < a ∨ b < ln x y z - 1.733 * h ∨ vb x y z (1.733 * h) a b A G ≤ v then 0 else ∑ i ∈ range 2, ∑ j ∈ range 2, ∑ k ∈ range 2, Numerics.box (n + 1 - 1) (sh x h i) (sh y h j) (sh z h k) (h / 2) a b A G v) = 0
    split_ifs at H with K; swap
    --> K : ¬(ln x y z + 1.733 * h < a ∨ b < ln x y z - 1.733 * h ∨ vb x y z (1.733 * h) a b A G ≤ v)
    --> H : ∑ i ∈ range 2, ∑ j ∈ range 2, ∑ k ∈ range 2, Numerics.box (n + 1 - 1) (sh x h i) (sh y h j) (sh z h k) (h / 2) a b A G v = 0
    · have s {t x} (l : |t-x| ≤ h) : ∃ i ∈ range 2, |t-sh x h i| ≤ h/2 := by
        rw [abs_le] at l
        --> l : -h ≤ t - x ∧ t - x ≤ h
        rcases le_total t x with k|k
        --> k : t ≤ x
        · exact ⟨0,by simp,by rw [sh,if_pos rfl,abs_le]; /-> ⊢ -(h / 2) ≤ t - (x - h / 2) ∧ t - (x - h / 2) ≤ h / 2 -/ constructor <;> linarith⟩
        --> k : x ≤ t
        · exact ⟨1,by simp,by rw [sh,if_neg (by simp),abs_le]; /-> ⊢ -(h / 2) ≤ t - (x + h / 2) ∧ t - (x + h / 2) ≤ h / 2 -/ constructor <;> linarith⟩
      obtain ⟨i,i1,i2⟩ := s hx; obtain ⟨j,j1,j2⟩ := s hy; obtain ⟨k,k1,k2⟩ := s hz
      --> i : ℕ;  i1 : i ∈ range 2;  i2 : |p.ofLp 0 - sh x h i| ≤ h / 2;  j : ℕ;  j1 : j ∈ range 2
      --> j2 : |p.ofLp 1 - sh y h j| ≤ h / 2;  k : ℕ;  k1 : k ∈ range 2;  k2 : |p.ofLp 2 - sh z h k| ≤ h / 2
      simp only [sum_eq_zero_iff] at H
      --> H : ∀ i ∈ range 2, ∀ i_1 ∈ range 2, ∀ i_2 ∈ range 2, Numerics.box (n + 1 - 1) (sh x h i) (sh y h i_1) (sh z h i_2) (h / 2) a b A G v = 0
      exact ih _ _ _ _ (H i i1 j j1 k k1) i2 j2 k2
    --> K : ln x y z + 1.733 * h < a ∨ b < ln x y z - 1.733 * h ∨ vb x y z (1.733 * h) a b A G ≤ v;  H : 0 = 0
    have h0 := (abs_nonneg _).trans hx
    --> h0 : 0 ≤ h
    have e : ‖p-!₂[x,y,z]‖ ≤ 1.733*h := le_of_sq_le_sq (by
      --> ⊢ ‖p - !₂[x, y, z]‖ ^ 2 ≤ (1.733 * h) ^ 2
      rw [nsq]; simp [Fin.sum_univ_three]; rw [abs_le] at hx hy hz
      --> hx : -h ≤ p.ofLp 0 - x ∧ p.ofLp 0 - x ≤ h;  hy : -h ≤ p.ofLp 1 - y ∧ p.ofLp 1 - y ≤ h
      --> hz : -h ≤ p.ofLp 2 - z ∧ p.ofLp 2 - z ≤ h
      --> ⊢ (p.ofLp 0 - x) ^ 2 + (p.ofLp 1 - y) ^ 2 + (p.ofLp 2 - z) ^ 2 ≤ (1.733 * h) ^ 2
      linarith [sq_le_sq' hx.1 hx.2, sq_le_sq' hy.1 hy.2, sq_le_sq' hz.1 hz.2, sq_nonneg h]) (by positivity)
    have e0 := abs_le.1 ((abs_norm_sub_norm_le _ _).trans e)
    --> e0 : -(1.733 * h) ≤ ‖p‖ - ‖!₂[x, y, z]‖ ∧ ‖p‖ - ‖!₂[x, y, z]‖ ≤ 1.733 * h
    rw [lne] at K
    --> K : ‖!₂[x, y, z]‖ + 1.733 * h < a ∨ b < ‖!₂[x, y, z]‖ - 1.733 * h ∨ vb x y z (1.733 * h) a b A G ≤ v
    rcases K with K|K|K
    --> K : ‖!₂[x, y, z]‖ + 1.733 * h < a
    · linarith
    --> K : b < ‖!₂[x, y, z]‖ - 1.733 * h
    · linarith
    --> K : vb x y z (1.733 * h) a b A G ≤ v
    refine le_trans (sum_le_sum fun k hk => mul_le_mul_of_nonneg_left ?_ (nZ0 k)) K
    --> k : ℕ;  hk : k ∈ range 10
    --> ⊢ A / ‖p - NP k‖ - … ≤ term2 A (min (G * (nd k ^ 2 - b ^ 2)) (G * (nd k ^ 2 - a ^ 2))) (ln (x - nx k) (y - ny k) (z - nz k)) (1.733 * h) (nd k - b)
    have l : ln (x-nx k) (y-ny k) (z-nz k) = ‖!₂[x,y,z]-NP k‖ := by simp [ln, NP, EuclideanSpace.norm_eq, Fin.sum_univ_three]
    rw [← sub_sub_sub_cancel_right _ _ (NP k)] at e
    --> e : ‖p - NP k - (!₂[x, y, z] - NP k)‖ ≤ 1.733 * h
    have e1 := abs_le.1 ((abs_norm_sub_norm_le _ _).trans e)
    --> e1 : -(1.733 * h) ≤ ‖p - NP k‖ - ‖!₂[x, y, z] - NP k‖ ∧ ‖p - NP k‖ - ‖!₂[x, y, z] - NP k‖ ≤ 1.733 * h
    have T (B C lo hi d : ℝ) (l0 : 0<lo) (l1 : lo ≤ d) (l2 : d ≤ hi) (l3 : B ≤ C) : A/d-C/d^3 ≤ Numerics.term A B lo hi := by
      have := l0.trans_le l1
      --> this : 0 < d
      refine sub_le_sub (by gcongr) (le_trans (b:=B/d^3) ?_ (by gcongr))
      --> ⊢ min (B / lo ^ 3) (B / hi ^ 3) ≤ B / d ^ 3
      rcases le_total 0 B with q|q
      --> q : 0 ≤ B
      · exact min_le_of_right_le (by gcongr)
      --> q : B ≤ 0
      · apply min_le_of_left_le; rw [← neg_le_neg_iff, ← neg_div, ← neg_div]; gcongr; /-> ⊢ 0 ≤ -B -/ linarith
    have nn : nd k = ‖NP k‖ := lne _ _ _
    refine T _ _ _ _ _ (lt_max_of_lt_right (sub_pos.2 (hn k (mem_range.1 hk)))) (max_le (by linarith) (by linarith [norm_sub_norm_le (NP k) p, norm_sub_rev p (NP k)])) (by linarith) ?_
    --> ⊢ min (G * (nd k ^ 2 - b ^ 2)) (G * (nd k ^ 2 - a ^ 2)) ≤ G * (nd k ^ 2 - ‖p‖ ^ 2)
    rcases le_total 0 G with q|q
    --> q : 0 ≤ G
    · exact min_le_of_left_le (by gcongr)
    --> q : G ≤ 0
    · exact min_le_of_right_le (mul_le_mul_of_nonpos_left (by gcongr) q)
lemma dotn (x y : Space) : ∑ l, x l*(x-y) l = (‖x‖^2+‖x-y‖^2-‖y‖^2)/2 := by
  simp only [nsq]; simp [Fin.sum_univ_three]; /-> ⊢ x.ofLp 0 * (x.ofLp 0 - y.ofLp 0) + x.ofLp 1 * (x.ofLp 1 - y.ofLp 1) + x.ofLp 2 * (x.ofLp 2 - y.ofLp 2) = (x.ofLp 0 ^ 2 + x.ofLp 1 ^ 2 + x.ofLp 2 ^ 2 + ((x.ofLp 0 - y.ofLp 0) ^ 2 + (x.ofLp 1 - y.ofLp 1) ^ 2 + (x.ofLp 2 - y.ofLp 2) ^ 2) - (y.ofLp 0 ^ 2 + y.ofLp 1 ^ 2 + y.ofLp 2 ^ 2)) / 2 -/ ring
def VO (z P : Space) := W ‖z‖*(1/‖z-P‖)+G ‖z‖*(∑ l, z l*(z-P) l)/‖z-P‖^3
lemma vook (F : Facts) {i z} (c : Cell i ‖z‖) : ∑ k ∈ range 10, nZ k*VO z (NP k) ≤ vo i := by
  obtain ⟨h,a0,a,b⟩ := c
  --> h : i < nc;  a0 : 0 ≤ rc i;  a : rc i ≤ ‖z‖;  b : ‖z‖ ≤ rc (i + 1)
  obtain ⟨n,B⟩ := F.2.2.2.2.2.1 i h
  --> n : ∀ k < 10, rc (i + 1) < nd k
  --> B : Numerics.box 16 0 0 0 (rc (i + 1)) (rc i) (rc (i + 1)) (max (Wh (rc i) (rc (i + 1)) + Gh (rc i) (rc (i + 1)) / 2) 0) (cG i / 2) (vo i) = 0
  have q k : |z k-0| ≤ rc (i+1) := by simpa using (PiLp.norm_apply_le z k).trans b
  refine le_trans (sum_le_sum fun k hk => mul_le_mul_of_nonneg_left ?_ (nZ0 k)) (boxok z a0 a b (le_max_right _ _) n _ _ _ _ _ B (q 0) (q 1) (q 2))
  --> k : ℕ;  hk : k ∈ range 10
  --> ⊢ VO z (NP k) ≤ max (Wh (rc i) (rc (i + 1)) + Gh (rc i) (rc (i + 1)) / 2) 0 / ‖z - NP k‖ - cG i / 2 * (nd k ^ 2 - ‖z‖ ^ 2) / ‖z - NP k‖ ^ 3
  obtain ⟨g1,g2,-,w,-⟩ := bnd a0 a b
  --> g1 : Gl (rc i) (rc (i + 1)) ≤ G ‖z‖;  g2 : G ‖z‖ ≤ Gh (rc i) (rc (i + 1))
  --> w : W ‖z‖ ≤ Wh (rc i) (rc (i + 1))
  have nn : nd k = ‖NP k‖ := lne _ _ _
  have l := b.trans_lt (n k (mem_range.1 hk))
  --> l : ‖z‖ < nd k
  have d : 0 < ‖z-NP k‖ := by linarith [norm_sub_norm_le (NP k) z, norm_sub_rev z (NP k)]
  have : VO z (NP k) = (W ‖z‖+G ‖z‖/2)/‖z-NP k‖-G ‖z‖/2*(nd k^2-‖z‖^2)/‖z-NP k‖^3 := by rw [VO,dotn,nn]; field_simp; /-> ⊢ W ‖z‖ * ‖z - NP k‖ ^ 2 * 2 + G ‖z‖ * (‖z‖ ^ 2 + ‖z - NP k‖ ^ 2 - ‖NP k‖ ^ 2) = ‖z - NP k‖ ^ 2 * (W ‖z‖ * 2 + G ‖z‖) - G ‖z‖ * (‖NP k‖ ^ 2 - ‖z‖ ^ 2) -/ ring
  rw [this]
  --> ⊢ (W ‖z‖ + G ‖z‖ / 2) / ‖z - NP k‖ - G ‖z‖ / 2 * (nd k ^ 2 - ‖z‖ ^ 2) / ‖z - NP k‖ ^ 3 ≤ …
  have := sub_nonneg.2 (pow_le_pow_left₀ (norm_nonneg _) l.le 2)
  --> this : 0 ≤ nd k ^ 2 - ‖z‖ ^ 2
  gcongr
  --> ⊢ W ‖z‖ + G ‖z‖ / 2 ≤ max (Wh (rc i) (rc (i + 1)) + Gh (rc i) (rc (i + 1)) / 2) 0
  · exact le_max_of_le_left (by linarith)
  --> ⊢ cG i ≤ G ‖z‖
  · exact g1
end S
end
noncomputable section
namespace S
open MeasureTheory Finset Numerics
def OO : Space := !₂[-0.901, 0.94, 0]
def UU (z : Space) := 8*(1/‖z-OO‖)+∑ k ∈ range 10, nZ k*(1/‖z-OO-NP k‖)
def UD (l : Fin 3) (z : Space) := 8*(-(z-OO) l/‖z-OO‖^3)+∑ k ∈ range 10, nZ k*(-(z-OO-NP k) l/‖z-OO-NP k‖^3)
def FF (k : Fin 3) (z : Space) := spl 0 3 (‖z-OO‖^2)*(z-OO) k
def ww (z : Space) := W ‖z-OO‖+eps
def m0 (t : ℝ) := 3*spl 0 3 t-6*(t*spl 0 2 t)+spl 1 2 t+eps
def mm (z : Space) := m0 (‖z-OO‖^2)
lemma cGG : ContDiff ℝ 1 fun z : Space => spl 0 3 (‖z-OO‖^2) := (cspl 0 1).comp (cnsq (by fun_prop))
lemma cFF (k) : ContDiff ℝ 1 (FF k) := cGG.mul (by fun_prop)
lemma cmm : ContDiff ℝ 1 mm := by
  have : ContDiff ℝ 1 m0 := (((contDiff_const.mul (cspl 0 1)).sub (contDiff_const.mul (contDiff_id.mul (cspl 0 0)))).add (cspl 1 0)).add contDiff_const
  exact this.comp (cnsq (by fun_prop))
lemma Dr {h : ℝ → ℝ} {a} (z : Space) (l) (H : HasDerivAt h a (‖z-OO‖^2)) : D (ek l) (fun z => h (‖z-OO‖^2)) z = 2*a*(z-OO) l := by
  rw [← iek]; /-> ⊢ D (ek l) (fun z => h (‖z - OO‖ ^ 2)) z = 2 * a * inner ℝ (z - OO) (ek l) -/ exact D_rad (.id ℝ Space) OO H
lemma DFF (l k z) : D (ek l) (FF k) z = -6*spl 0 2 (‖z-OO‖^2)*(z-OO) l*(z-OO) k+spl 0 3 (‖z-OO‖^2)*ek l k := by
  have : D (ek l) (fun z => (z-OO) k) z = ek l k := D_co (.id ℝ Space) OO k
  unfold FF; rw [D_mul (df1 cGG) (by fun_prop), this, Dr z l (dspl 0 1 _)]; push_cast; /-> ⊢ 2 * (-(1 + 2) * spl 0 2 (‖z - OO‖ ^ 2)) * (z - OO).ofLp l * (z - OO).ofLp k + … = -6 * spl 0 2 (‖z - OO‖ ^ 2) * (z - OO).ofLp l * (z - OO).ofLp k + spl 0 3 (‖z - OO‖ ^ 2) * (ek l).ofLp k -/ ring
lemma Dmm (l z) : D (ek l) mm z = 2*mp (‖z-OO‖^2)*(z-OO) l :=
  Dr (h:=m0) z l ((((((dspl 0 1 _).const_mul 3).fun_sub (((hasDerivAt_id' _).fun_mul (dspl 0 0 _)).const_mul 6)).fun_add (dspl 1 0 _)).add_const eps).congr_deriv (by norm_num [mp]; /-> ⊢ -(3 * (3 * spl 0 2 (‖z - OO‖ ^ 2))) - 6 * (spl 0 2 (‖z - OO‖ ^ 2) + -(‖z - OO‖ ^ 2 * (2 * spl 0 1 (‖z - OO‖ ^ 2)))) + -(2 * spl 1 1 (‖z - OO‖ ^ 2)) = 12 * (‖z - OO‖ ^ 2 * spl 0 1 (‖z - OO‖ ^ 2)) - 15 * spl 0 2 (‖z - OO‖ ^ 2) - 2 * spl 1 1 (‖z - OO‖ ^ 2) -/ ring))
lemma dvm (z) : mm z = ∑ k, D (ek k) (FF k) z+ww z := by
  simp only [mm,m0,ww,W,DFF,nsq,Fin.sum_univ_three, show ∀ k, ek k k = 1 by simp [ek]]; ring
lemma Q1e (z u d) (h : z-OO ≠ 0) : Q1 FF UD mm ww UU z u d = (G ‖z-OO‖+(W ‖z-OO‖+eps)/2)*∑ k, d k^2-6*spl 0 2 (‖z-OO‖^2)*(∑ k, (z-OO) k*d k)^2+mp (‖z-OO‖^2)*(∑ k, (z-OO) k*d k)*u-(8*(G ‖z-OO‖+W ‖z-OO‖)/‖z-OO‖+∑ k ∈ range 10, nZ k*VO (z-OO) (NP k)+eps*UU z)*u^2 := by
  have a : ∑ k, FF k z*UD k z-W ‖z-OO‖*UU z = -(8*(G ‖z-OO‖+W ‖z-OO‖)/‖z-OO‖+∑ k ∈ range 10, nZ k*VO (z-OO) (NP k)) := by
    simp only [FF,UD,UU]; generalize z-OO = y at *
    --> y : Space;  h : y ≠ 0
    --> ⊢ ∑ k, spl 0 3 (‖y‖ ^ 2) * y.ofLp k * (8 * (-y.ofLp k / ‖y‖ ^ 3) + ∑ x ∈ range 10, nZ x * (-(y - NP x).ofLp k / ‖y - NP x‖ ^ 3)) - W ‖y‖ * (8 * (1 / ‖y‖) + ∑ k ∈ range 10, nZ k * (1 / ‖y - NP k‖)) = -(8 * (G ‖y‖ + W ‖y‖) / ‖y‖ + ∑ k ∈ range 10, nZ k * VO y (NP k))
    have b : ∑ k ∈ range 10, nZ k*VO y (NP k) = W ‖y‖*∑ k ∈ range 10, nZ k*(1/‖y-NP k‖)-∑ l, G ‖y‖*y l*∑ k ∈ range 10, nZ k*(-(y-NP k) l/‖y-NP k‖^3) := by
      simp only [Fin.sum_univ_three,VO]; simp only [mul_sum,← sum_add_distrib,← sum_sub_distrib]; exact sum_congr rfl fun _ _ => by ring
    have c : (∑ k, y k^2)/‖y‖^3 = 1/‖y‖ := by rw [← nsq]; /-> ⊢ ‖y‖ ^ 2 / ‖y‖ ^ 3 = 1 / ‖y‖ -/ field_simp
    rw [b]; simp only [Fin.sum_univ_three,G] at c ⊢; /-> c : (y.ofLp 0 ^ 2 + y.ofLp 1 ^ 2 + y.ofLp 2 ^ 2) / ‖y‖ ^ 3 = 1 / ‖y‖  ⊢ (long) -/ linear_combination -8*spl 0 3 (‖y‖^2)*c
  have e l k : ek l k = if k=l then 1 else 0 := by simp [ek]
  simp only [Q1,DFF,Dmm,ww,Fin.sum_univ_three,G,e,Fin.reduceEq,if_true,if_false] at a ⊢
  --> a : FF 0 z * UD 0 z + FF 1 z * UD 1 z + FF 2 z * UD 2 z - W ‖z - OO‖ * UU z = -(8 * (spl 0 3 (‖z - OO‖ ^ 2) + W ‖z - OO‖) / ‖z - OO‖ + …)
  --> ⊢ (long)
  linear_combination u^2*a
def WS (r : ℝ) := if r < 0.0000571 then 8/r-8*(3*0.0000571^2-r^2)/(2*0.0000571^3) else 0
lemma WSe {r} (h : 0<r) : WS r = 4*max (0.0000571-r) 0^2*(2*0.0000571+r)/0.0000571^3/r := by
  unfold WS; split_ifs with k
  --> k : r < 571e-7  ⊢ 8 / r - 8 * (3 * 571e-7 ^ 2 - r ^ 2) / (2 * 571e-7 ^ 3) = …
  · rw [max_eq_left (by linarith)]; field_simp; /-> ⊢ 8 * (571e-7 ^ 3 * 2 - r * (3 * 571e-7 ^ 2 - r ^ 2)) = 2 * 4 * (571e-7 - r) ^ 2 * (571e-7 * 2 + r) -/ ring
  --> k : ¬r < 571e-7  ⊢ 0 = 4 * max (571e-7 - r) 0 ^ 2 * (2 * 571e-7 + r) / 571e-7 ^ 3 / r
  · rw [max_eq_right (by linarith)]; /-> ⊢ 0 = 4 * 0 ^ 2 * (2 * 571e-7 + r) / 571e-7 ^ 3 / r -/ simp
def h1 (y : Space) (u : ℝ) (d : Fin 3 → ℝ) := 4*∑ k, d k^2-u^2/‖y‖^2
def HD (y : Space) (u : ℝ) (d : Fin 3 → ℝ) := 42*h1 y u d+∑ k ∈ range 10, nZ k*h1 (y-NP k) u d
lemma HDle (z u d) : HD (z-OO) u d/1088 ≤ (∑ k, d k^2)/4-u^2/‖z-OO‖^2/32+(9248-UU z)*u^2 := by
  have a (y : Space) : h1 y u d ≤ (4*∑ k, d k^2+544^2*u^2)-1/‖y‖*(1088*u^2) := by
    unfold h1; /-> ⊢ 4 * ∑ k, d k ^ 2 - u ^ 2 / ‖y‖ ^ 2 ≤ 4 * ∑ k, d k ^ 2 + 544 ^ 2 * u ^ 2 - 1 / ‖y‖ * (1088 * u ^ 2) -/ linear_combination sq_nonneg (u/‖y‖-544*u)
  have b := sum_le_sum (s:=range 10) fun k _ => mul_le_mul_of_nonneg_left (a (z-OO-NP k)) (nZ0 k)
  --> b : ∑ i ∈ range 10, nZ i * h1 (z - OO - NP i) u d ≤ ∑ i ∈ range 10, nZ i * (4 * ∑ k, d k ^ 2 + 544 ^ 2 * u ^ 2 - 1 / ‖z - OO - NP i‖ * (1088 * u ^ 2))
  have c : ∑ k ∈ range 10, nZ k = 26 := by norm_num [sum_range_succ,nZ]
  simp only [mul_sub,sum_sub_distrib,← mul_assoc,← sum_mul,c] at b
  --> b : … ≤ 26 * (4 * ∑ k, d k ^ 2 + 544 ^ 2 * u ^ 2) - (∑ i ∈ range 10, nZ i * (1 / ‖z - OO - NP i‖)) * 1088 * u ^ 2
  have e := a (z-OO)
  --> e : h1 (z - OO) u d ≤ 4 * ∑ k, d k ^ 2 + 544 ^ 2 * u ^ 2 - 1 / ‖z - OO‖ * (1088 * u ^ 2)
  unfold HD UU; unfold h1 at *; linarith
lemma point (F : Facts) (z) (h : z-OO ≠ 0) : ∃ i, Loc i ‖z-OO‖ ∧ ∀ u d, qq (z-OO) u d+eps/1088*HD (z-OO) u d+WS ‖z-OO‖*u^2/0.0000000052 ≤ Q1 FF UD mm ww UU z u d+(ue i+(mu+9248*eps))*u^2 := by
  have R : RM := F.2.2.1
  have e0 : 0 < eps := by norm_num [eps]
  have r0 := norm_pos_iff.2 h
  --> r0 : 0 < ‖z - OO‖
  have HD' := HDle z
  --> HD' : ∀ (u : ℝ) (d : Fin 3 → ℝ), HD (z - OO) u d / 1088 ≤ (∑ k, d k ^ 2) / 4 - u ^ 2 / ‖z - OO‖ ^ 2 / 32 + (9248 - UU z) * u ^ 2
  simp only [Q1e z _ _ h]; generalize z-OO = y at *
  --> y : Space;  h : y ≠ 0;  r0 : 0 < ‖y‖
  --> HD' : ∀ (u : ℝ) (d : Fin 3 → ℝ), HD y u d / 1088 ≤ (∑ k, d k ^ 2) / 4 - u ^ 2 / ‖y‖ ^ 2 / 32 + (9248 - UU z) * u ^ 2
  --> ⊢ ∃ i, Loc i ‖y‖ ∧ ∀ (u : ℝ) (d : Fin 3 → ℝ), qq y u d + eps / 1088 * HD y u d + WS ‖y‖ * u ^ 2 / 52e-10 ≤ (G ‖y‖ + (W ‖y‖ + eps) / 2) * ∑ k, d k ^ 2 - 6 * spl 0 2 (‖y‖ ^ 2) * (∑ x, y.ofLp x * d x) ^ 2 + (mp (‖y‖ ^ 2) * ∑ x, y.ofLp x * d x) * u - (8 * (G ‖y‖ + W ‖y‖) / ‖y‖ + ∑ k ∈ range 10, nZ k * VO y (NP k) + eps * UU z) * u ^ 2 + (ue i + (mu + 9248 * eps)) * u ^ 2
  rcases lt_or_ge (rc nc) ‖y‖ with l0|l
  --> l0 : rc nc < ‖y‖
  · have l := l0.le
    --> l : rc nc ≤ ‖y‖
    refine ⟨nc, .inr ⟨rfl,l⟩, fun u d => ?_⟩
    --> u : ℝ;  d : Fin 3 → ℝ  ⊢ … ≤ … + (ue nc + (mu + 9248 * eps)) * u ^ 2
    have w : WS ‖y‖ = 0 := if_neg (by have : 1 ≤ rc nc := F.2.2.2.2.2.2.2.2.2.2.2.1; /-> ⊢ ¬‖y‖ < 571e-7 -/ linarith)
    have q : qq y u d = 0 := sum_eq_zero fun j hj => by
      --> j : ℕ;  hj : j ∈ range nf  ⊢ shell (rr (j + 1)) (rr (j + 1 + 1)) (fun z => cq (j + 1) z u d) y = 0
      by_cases k : ‖y‖ ≤ rr (j+1+1)
      --> k : ‖y‖ ≤ rr (j + 1 + 1)
      · linarith [rmono R (i:=j+1+1) (by grind) le_rfl, F.1.2.2.1]
      --> k : ¬‖y‖ ≤ rr (j + 1 + 1)
      · exact Set.indicator_of_notMem (fun a => k a.2) _
    have m := F.1.2.2.2.1
    --> m : 0 ≤ mu
    have : 0 ≤ eps*((∑ k, d k^2)/4+u^2/‖y‖^2/32)+mu*u^2 := by positivity
    simp only [w,q,G,W,mp,VO,spl0 F l,ue,lt_irrefl,if_false,zero_mul,mul_zero,zero_div,add_zero,sum_const_zero]
    --> ⊢ 0 + eps / 1088 * HD y u d ≤ (0 + (0 + eps) / 2) * ∑ k, d k ^ 2 - 0 + ((0 - 0 - 0) * ∑ x, y.ofLp x * d x) * u - (0 + eps * UU z) * u ^ 2 + (0 + (mu + 9248 * eps)) * u ^ 2
    linear_combination eps*HD' u d+this
  --> l : ‖y‖ ≤ rc nc
  obtain ⟨j,hj,a,b⟩ : ∃ j<nf+1, rr j<‖y‖ ∧ ‖y‖ ≤ rr (j+1) := by
    by_contra! k
    --> k : ∀ j < nf + 1, rr j < ‖y‖ → rr (j + 1) < ‖y‖  ⊢ False
    have H j (h : j ≤ nf+1) : rr j < ‖y‖ := by
      induction j with
      --> h : 0 ≤ nf + 1  ⊢ rr 0 < ‖y‖
      | zero => rwa [F.1.2.1]
      --> ih : j ≤ nf + 1 → rr j < ‖y‖;  h : j + 1 ≤ nf + 1  ⊢ rr (j + 1) < ‖y‖
      | succ j ih => exact k j h (ih (by omega))
    linarith [H _ le_rfl, F.1.2.2.1]
  obtain ⟨-,b0,p,p1,p2⟩ := R j hj
  --> b0 : 0 < rr (j + 1);  p : par j < nc;  p1 : rc (par j) ≤ rr j;  p2 : rr (j + 1) ≤ rc (par j + 1)
  have C : Cell (par j) ‖y‖ := ⟨p,(F.2.1 _ p).1,p1.trans a.le,b.trans p2⟩
  have a0 := C.2.1.trans p1
  --> a0 : 0 ≤ rr j
  refine ⟨_, .inl C, fun u d => ?_⟩
  --> u : ℝ;  d : Fin 3 → ℝ  ⊢ … ≤ … + (ue (par j) + (mu + 9248 * eps)) * u ^ 2
  obtain ⟨po,di⟩ := F.2.2.2.2.2.2.1
  --> po : ∀ j < nf + 1, 0 < ss (par j) ∧ 0 < qa j ∧ 0 ≤ qd j;  di : qb 0 ^ 2 ≤ 4 * qa 0 * qc 0
  obtain ⟨s0,qa0,qd0⟩ := po j hj
  --> s0 : 0 < ss (par j);  qa0 : 0 < qa j;  qd0 : 0 ≤ qd j
  have cs : 0 ≤ ‖y‖^2*∑ k, d k^2-(∑ k, y k*d k)^2 := by rw [nsq,sub_nonneg]; /-> ⊢ (∑ k, y.ofLp k * d k) ^ 2 ≤ (∑ k, y.ofLp k ^ 2) * ∑ k, d k ^ 2 -/ exact sum_mul_sq_le_sq_mul_sq _ _ _
  have q : ‖y‖^2*qq y u d ≤ cq j y u d := by
    cases j with
    | zero =>
      --> hj : 0 < nf + 1;  a : rr 0 < ‖y‖;  b : ‖y‖ ≤ rr (0 + 1);  b0 : 0 < rr (0 + 1);  p : par 0 < nc
      --> p1 : rc (par 0) ≤ rr 0;  p2 : rr (0 + 1) ≤ rc (par 0 + 1);  C : Cell (par 0) ‖y‖;  a0 : 0 ≤ rr 0
      --> s0 : 0 < ss (par 0);  qa0 : 0 < qa 0;  qd0 : 0 ≤ qd 0  ⊢ ‖y‖ ^ 2 * qq y u d ≤ cq 0 y u d
      have : qq y u d = 0 := sum_eq_zero fun j hj => Set.indicator_of_notMem (fun k => by have := mem_range.1 hj; linarith [k.1, rmono R (i:=0+1) (j:=j+1) (by omega) (by omega)]) _
      rw [this,mul_zero]; /-> ⊢ 0 ≤ cq 0 y u d -/ exact add_nonneg (disc qa0 di _ _) (mul_nonneg qd0 cs)
    --> hj : j + 1 < nf + 1;  a : rr (j + 1) < ‖y‖;  b : ‖y‖ ≤ rr (j + 1 + 1);  b0 : 0 < rr (j + 1 + 1)
    --> p : par (j + 1) < nc;  p1 : rc (par (j + 1)) ≤ rr (j + 1);  p2 : rr (j + 1 + 1) ≤ rc (par (j + 1) + 1)
    --> C : Cell (par (j + 1)) ‖y‖;  a0 : 0 ≤ rr (j + 1);  s0 : 0 < ss (par (j + 1));  qa0 : 0 < qa (j + 1)
    --> qd0 : 0 ≤ qd (j + 1)  ⊢ ‖y‖ ^ 2 * qq y u d ≤ cq (j + 1) y u d
    | succ j => rw [qq, shs R _ (by omega) a b, mul_div_cancel₀ _ (by positivity)]
  obtain ⟨g1,g2,w1,w2,g3⟩ := bnd a0 a.le b
  --> g1 : Gl (rr j) (rr (j + 1)) ≤ G ‖y‖;  g2 : G ‖y‖ ≤ Gh (rr j) (rr (j + 1))
  --> w1 : Wl (rr j) (rr (j + 1)) ≤ W ‖y‖;  w2 : W ‖y‖ ≤ Wh (rr j) (rr (j + 1))
  --> g3 : gl (rr j) (rr (j + 1)) ≤ gp (‖y‖ ^ 2)
  have be := abs_le.1 (bb (bt a0 a.le b))
  --> be : -eb (tm (rr j) (rr (j + 1))) (th (rr j) (rr (j + 1))) ≤ ‖y‖ ^ 2 * mp (‖y‖ ^ 2) - tm (rr j) (rr (j + 1)) * mp (tm (rr j) (rr (j + 1))) ∧ ‖y‖ ^ 2 * mp (‖y‖ ^ 2) - tm (rr j) (rr (j + 1)) * mp (tm (rr j) (rr (j + 1))) ≤ eb (tm (rr j) (rr (j + 1))) (th (rr j) (rr (j + 1)))
  unfold cq at q
  --> q : ‖y‖ ^ 2 * qq y u d ≤ qa j * (∑ k, y.ofLp k * d k) ^ 2 + qb j * ((∑ k, y.ofLp k * d k) * u) + qc j * u ^ 2 + qd j * (‖y‖ ^ 2 * ∑ k, d k ^ 2 - (∑ k, y.ofLp k * d k) ^ 2)
  generalize ∑ k, y k*d k = P at *
  --> P : ℝ;  cs : 0 ≤ ‖y‖ ^ 2 * ∑ k, d k ^ 2 - P ^ 2
  --> q : ‖y‖ ^ 2 * qq y u d ≤ qa j * P ^ 2 + qb j * (P * u) + qc j * u ^ 2 + qd j * (‖y‖ ^ 2 * ∑ k, d k ^ 2 - P ^ 2)
  --> ⊢ … ≤ … - 6 * spl 0 2 (‖y‖ ^ 2) * P ^ 2 + mp (‖y‖ ^ 2) * P * u - … + …
  have t1 (x e s : ℝ) (s0 : 0<s) (k : -e ≤ x ∧ x ≤ e) : 0 ≤ e*s/2*P^2+x*P*u+e/s/2*u^2 := by
    have a : 0 ≤ e+x := by linarith [k.1]
    have b := sub_nonneg.2 k.2
    --> b : 0 ≤ e - x
    have : 0 ≤ ((e+x)*(s*P+u)^2+(e-x)*(s*P-u)^2)/(4*s) := by positivity
    exact this.trans_eq (by field_simp; /-> ⊢ ((e + x) * (s * P + u) ^ 2 + (e - x) * (s * P - u) ^ 2) * 2 = 4 * (s * P * (e * s * P + x * u * 2) + e * u ^ 2) -/ ring)
  have t1 := t1 _ _ _ s0 be
  --> t1 : 0 ≤ eb (tm (rr j) (rr (j + 1))) (th (rr j) (rr (j + 1))) * ss (par j) / 2 * P ^ 2 + (‖y‖ ^ 2 * mp (‖y‖ ^ 2) - tm (rr j) (rr (j + 1)) * mp (tm (rr j) (rr (j + 1)))) * P * u + eb (tm (rr j) (rr (j + 1))) (th (rr j) (rr (j + 1))) / ss (par j) / 2 * u ^ 2
  have t2 (v : ℝ) : min (v*rr j^2) (v*rr (j+1)^2) ≤ v*‖y‖^2 := by
    rcases le_total 0 v with q|q
    --> q : 0 ≤ v
    · exact min_le_of_left_le (by gcongr)
    --> q : v ≤ 0
    · exact min_le_of_right_le (mul_le_mul_of_nonpos_left (by gcongr) q)
  have t3 : ‖y‖^2*((G ‖y‖+W ‖y‖)/‖y‖) ≤ max (Gh (rr j) (rr (j+1))+Wh (rr j) (rr (j+1))) 0*rr (j+1) :=
    le_trans (le_of_eq (by field_simp)) (mul_le_mul (le_max_of_le_left (add_le_add g2 w2)) b r0.le (le_max_right _ _))
  have t4 : ‖y‖^2*WS ‖y‖ ≤ 4*rr (j+1)*max (0.0000571-rr j) 0^2*(2*0.0000571+rr (j+1))/0.0000571^3 :=
    calc _ = 4*‖y‖*max (0.0000571-‖y‖) 0^2*(2*0.0000571+‖y‖)/0.0000571^3 := by rw [WSe r0]; /-> ⊢ ‖y‖ ^ 2 * (4 * max (571e-7 - ‖y‖) 0 ^ 2 * (2 * 571e-7 + ‖y‖) / 571e-7 ^ 3 / ‖y‖) = … -/ field_simp
      _ ≤ _ := by gcongr
  have t5 : ‖y‖^2/‖y‖^2 = 1 := div_self (by positivity)
  apply le_of_mul_le_mul_left _ (pow_pos r0 2)
  --> ⊢ ‖y‖ ^ 2 * (qq y u d + eps / 1088 * HD y u d + WS ‖y‖ * u ^ 2 / 52e-10) ≤ ‖y‖ ^ 2 * (… + …)
  simp only [qa,qb,qc,qd,qe] at q
  rw [ue,if_pos p]; rw [gp, ← G] at g3
  --> g3 : gl (rr j) (rr (j + 1)) ≤ G ‖y‖ - 6 * (‖y‖ ^ 2 * spl 0 2 (‖y‖ ^ 2))
  --> ⊢ … ≤ ‖y‖ ^ 2 * (… + (uu (par j) + (mu + 9248 * eps)) * u ^ 2)
  linear_combination q+t1+u^2*(t2 (uu (par j)+mu-vo (par j))+8*t3+t4/0.0000000052+‖y‖^2*vook F C)+‖y‖^2*eps*HD' u d-eps*u^2/32*t5+P^2*(g3+w1/2)+mul_le_mul_of_nonneg_right g1 cs+mul_le_mul_of_nonneg_right w1 cs/2
lemma ww0 (F : Facts) (z) : 0 ≤ ww z := by
  have c := (cspl 1 0).continuous
  --> c : Continuous (spl 1 (0 + 2))
  refine (dense_compl_singleton OO).induction (P:=fun z => 0 ≤ ww z) (fun z h => ?_) (isClosed_le continuous_const (by unfold ww W; fun_prop)) z
  --> h : z ∈ {OO}ᶜ
  obtain ⟨i,l,-⟩ := point F z (sub_ne_zero.2 h); /-> i : ℕ;  l : Loc i ‖z - OO‖ -/ exact Wpos F l
lemma pairK (F : Facts) {i j x y} (a : Loc i ‖x-OO‖) (b : Loc j ‖y-OO‖) (x0 : x-OO ≠ 0) (y0 : y-OO ≠ 0) (d0 : x-y ≠ 0) :
    ke i j (∑ p, (x-OO) p/‖x-OO‖*((y-OO) p/‖y-OO‖)) ≤ K2 FF ww x y+K2 FF ww y x := by
  simp only [K2,FF,ww]
  --> ⊢ ke i j (∑ x_1, (x - OO).ofLp x_1 / ‖x - OO‖ * ((y - OO).ofLp x_1 / ‖y - OO‖)) ≤ (W ‖x - OO‖ + eps) * (1 / ‖x - y‖) + ∑ k, spl 0 3 (‖x - OO‖ ^ 2) * (x - OO).ofLp k * ((x - y).ofLp k / ‖x - y‖ ^ 3) + ((W ‖y - OO‖ + eps) * (1 / ‖y - x‖) + ∑ k, spl 0 3 (‖y - OO‖ ^ 2) * (y - OO).ofLp k * ((y - x).ofLp k / ‖y - x‖ ^ 3))
  rw [← sub_sub_sub_cancel_right x y OO] at d0 ⊢; rw [← sub_sub_sub_cancel_right y x OO]
  --> d0 : x - OO - (y - OO) ≠ 0
  --> ⊢ … ≤ (W ‖x - OO‖ + eps) * (1 / ‖x - OO - (y - OO)‖) + ∑ k, … * ((x - OO - (y - OO)).ofLp k / ‖x - OO - (y - OO)‖ ^ 3) + ((W ‖y - OO‖ + eps) * (1 / ‖y - OO - (x - OO)‖) + ∑ k, … * ((y - OO - (x - OO)).ofLp k / ‖y - OO - (x - OO)‖ ^ 3))
  generalize x-OO = u at *; generalize y-OO = v at *
  --> u : Space;  a : Loc i ‖u‖;  x0 : u ≠ 0;  v : Space;  b : Loc j ‖v‖;  y0 : v ≠ 0;  d0 : u - v ≠ 0
  --> ⊢ ke i j (∑ x, u.ofLp x / ‖u‖ * (v.ofLp x / ‖v‖)) ≤ (W ‖u‖ + eps) * (1 / ‖u - v‖) + ∑ k, spl 0 3 (‖u‖ ^ 2) * u.ofLp k * ((u - v).ofLp k / ‖u - v‖ ^ 3) + ((W ‖v‖ + eps) * (1 / ‖v - u‖) + ∑ k, spl 0 3 (‖v‖ ^ 2) * v.ofLp k * ((v - u).ofLp k / ‖v - u‖ ^ 3))
  have := norm_pos_iff.2 x0; have := norm_pos_iff.2 y0; have d := norm_pos_iff.2 d0
  --> this✝ : 0 < ‖u‖;  this : 0 < ‖v‖;  d : 0 < ‖u - v‖
  have e : ∑ p, u p/‖u‖*(v p/‖v‖) = inner ℝ u v/(‖u‖*‖v‖) := by simp [PiLp.inner_apply,Fin.sum_univ_three]; /-> ⊢ u.ofLp 0 / ‖u‖ * (v.ofLp 0 / ‖v‖) + u.ofLp 1 / ‖u‖ * (v.ofLp 1 / ‖v‖) + u.ofLp 2 / ‖u‖ * (v.ofLp 2 / ‖v‖) = (v.ofLp 0 * u.ofLp 0 + v.ofLp 1 * u.ofLp 1 + v.ofLp 2 * u.ofLp 2) / (‖u‖ * ‖v‖) -/ ring
  have s (c t : ℝ) (u v : Space) : ∑ k, c*u k*((u-v) k/t) = c/t*∑ k, u k*(u-v) k := by simp only [Fin.sum_univ_three]; /-> ⊢ c * u.ofLp 0 * ((u - v).ofLp 0 / t) + c * u.ofLp 1 * ((u - v).ofLp 1 / t) + c * u.ofLp 2 * ((u - v).ofLp 2 / t) = c / t * (u.ofLp 0 * (u - v).ofLp 0 + u.ofLp 1 * (u - v).ofLp 1 + u.ofLp 2 * (u - v).ofLp 2) -/ ring
  rw [e,s,s,dotn,dotn,norm_sub_rev v]
  --> ⊢ ke i j (inner ℝ u v / (‖u‖ * ‖v‖)) ≤ (W ‖u‖ + eps) * (1 / ‖u - v‖) + spl 0 3 (‖u‖ ^ 2) / ‖u - v‖ ^ 3 * ((‖u‖ ^ 2 + ‖u - v‖ ^ 2 - ‖v‖ ^ 2) / 2) + ((W ‖v‖ + eps) * (1 / ‖u - v‖) + spl 0 3 (‖v‖ ^ 2) / ‖u - v‖ ^ 3 * ((‖v‖ ^ 2 + ‖u - v‖ ^ 2 - ‖u‖ ^ 2) / 2))
  refine le_of_mul_le_mul_right ((pairall F a b d (abs_real_inner_div_norm_mul_norm_le_one u v) (by rw [norm_sub_sq_real]; field_simp; ring) (sq_le_sq.2 (by simpa using abs_norm_sub_norm_le u v))).trans_eq ?_) d
  --> ⊢ kn ‖u‖ ‖v‖ ‖u - v‖ = (… + …) * ‖u - v‖
  simp only [kn,G,gg]; field_simp; /-> ⊢ 2 * (W ‖u‖ + W ‖v‖ + 2 * eps) * ‖u - v‖ ^ 2 + (spl 0 3 (‖u‖ ^ 2) + spl 0 3 (‖v‖ ^ 2)) * (‖u - v‖ ^ 2 - (‖u‖ - ‖v‖) ^ 2) + 2 * (‖u‖ - ‖v‖) * (‖u‖ * spl 0 3 (‖u‖ ^ 2) - ‖v‖ * spl 0 3 (‖v‖ ^ 2)) = 2 * ‖u - v‖ ^ 2 * (W ‖u‖ + eps) + spl 0 3 (‖u‖ ^ 2) * (‖u‖ ^ 2 + ‖u - v‖ ^ 2 - ‖v‖ ^ 2) + (2 * ‖u - v‖ ^ 2 * (W ‖v‖ + eps) + spl 0 3 (‖v‖ ^ 2) * (‖v‖ ^ 2 + ‖u - v‖ ^ 2 - ‖u‖ ^ 2)) -/ ring
variable {n up : ℕ} {c : ℝ}
lemma katoU : Kato (Vs (univ : Finset (Fin n)) UU c) := katoV fun i => by
  --> ⊢ Kato fun x => UU (x i)
  simp only [UU,sub_sub]; /-> ⊢ Kato fun x => 8 * (1 / ‖x i - OO‖) + ∑ x_1 ∈ range 10, nZ x_1 * (1 / ‖x i - (OO + NP x_1)‖) -/ exact ((kato1 i _).mul 8).add (.sum _ fun k => (kato1 i _).mul _)
lemma katoW : Kato fun x : X n => ∑ i, WS ‖x i-OO‖ := .sum _ fun i => by
  --> ⊢ Kato fun x => WS ‖x i - OO‖
  refine (kato1 i OO).dom (.const 100000) (Measurable.ite (measurableSet_lt (by fun_prop) (by fun_prop)) (by fun_prop) (by fun_prop)) 16 fun x => ?_
  --> x : X n  ⊢ WS ‖x i - OO‖ ^ 2 ≤ 16 ^ 2 * ((1 / ‖x i - OO‖) ^ 2 + 100000 ^ 2)
  have r0 := norm_nonneg (x i-OO); generalize ‖x i-OO‖ = r at *
  --> r : ℝ;  r0 : 0 ≤ r  ⊢ WS r ^ 2 ≤ 16 ^ 2 * ((1 / r) ^ 2 + 100000 ^ 2)
  unfold WS; split_ifs with h; swap
  --> h : ¬r < 571e-7  ⊢ 0 ^ 2 ≤ 16 ^ 2 * ((1 / r) ^ 2 + 100000 ^ 2)
  · rw [zero_pow two_ne_zero]; /-> ⊢ 0 ≤ 16 ^ 2 * ((1 / r) ^ 2 + 100000 ^ 2) -/ positivity
  --> h : r < 571e-7
  --> ⊢ (8 / r - 8 * (3 * 571e-7 ^ 2 - r ^ 2) / (2 * 571e-7 ^ 3)) ^ 2 ≤ 16 ^ 2 * ((1 / r) ^ 2 + 100000 ^ 2)
  have : (8*(3*0.0000571^2-r^2)/(2*0.0000571^3))^2 ≤ (1000000:ℝ)^2 := by
    have := pow_le_pow_left₀ r0 h.le 2
    --> this : r ^ 2 ≤ 571e-7 ^ 2
    apply sq_le_sq' <;> norm_num <;> linarith [sq_nonneg r]
  rw [← mul_one_div 8 r]; generalize 8*(3*0.0000571^2-r^2)/(2*0.0000571^3) = t at *
  --> t : ℝ;  this : t ^ 2 ≤ 1000000 ^ 2  ⊢ (8 * (1 / r) - t) ^ 2 ≤ 16 ^ 2 * ((1 / r) ^ 2 + 100000 ^ 2)
  linarith [sq_nonneg (8*(1/r)+t), sq_nonneg (1/r)]
lemma Pos.mul {f : X n → ℝ} (h : Pos f) (k : 0 ≤ c) : Pos fun x => c*f x := ⟨h.1.const_mul c, by rw [integral_const_mul]; /-> ⊢ 0 ≤ c * ∫ (a : X n), f a -/ exact mul_nonneg k h.2⟩
lemma aeO : ∀ᵐ x : X n, ∀ i, x i-OO ≠ 0 := ae_all_iff.2 fun i => ae_ne (pr i) OO (ne0 (v:=ee i 0) (by simp [ee]))
lemma Mb (F : Facts) (n) : ∃ C, ∀ (ψ : X n → ℝ) x, (∑ i, MM FF mm ψ i x)^2 ≤ C^2*(∑ i, ∑ k, D (ee i k) ψ x^2+ψ x^2) := by
  have b (f : Space → ℝ) (c : Continuous f) (h : ∀ z, rc nc ≤ ‖z-OO‖ → f z = 0) : ∃ C, ∀ z, ‖f z‖ ≤ C := (HasCompactSupport.intro (isCompact_closedBall OO (rc nc)) fun z k => h z (le_of_not_ge (mt mem_closedBall_iff_norm.2 k))).exists_bound_of_continuous c
  choose A hA using fun k => b _ (cFF k).continuous fun z h => by simp [FF,spl0 F h]
  --> A : Fin 3 → ℝ;  hA : ∀ (k : Fin 3) (z : Space), ‖FF k z‖ ≤ A k
  obtain ⟨B,hB⟩ := b (fun z => mm z-eps) (cmm.continuous.sub continuous_const) fun z h => by simp [mm,m0,spl0 F h]
  --> B : ℝ;  hB : ∀ (z : Space), ‖mm z - eps‖ ≤ B
  refine ⟨∑ _ : Fin n, (‖(2:ℝ)‖*∑ k, A k+(B+‖eps‖)), fun ψ x => ?_⟩
  --> ψ : X n → ℝ;  x : X n  ⊢ (∑ i, MM FF mm ψ i x) ^ 2 ≤ (∑ x, (‖2‖ * ∑ k, A k + (B + ‖eps‖))) ^ 2 * …
  set e := ∑ i, ∑ k, D (ee i k) ψ x^2+ψ x^2
  --> ⊢ (∑ i, MM FF mm ψ i x) ^ 2 ≤ (∑ x, (‖2‖ * ∑ k, A k + (B + ‖eps‖))) ^ 2 * e
  have a : ‖ψ x‖ ≤ √e := Real.abs_le_sqrt (le_add_of_nonneg_left (by positivity))
  have d i k : ‖D (ee i k) ψ x‖ ≤ √e := Real.abs_le_sqrt (le_add_of_le_of_nonneg ((single_le_sum (f:=fun k => D (ee i k) ψ x^2) (fun _ _ => by positivity) (mem_univ k)).trans (single_le_sum (f:=fun i => ∑ k, D (ee i k) ψ x^2) (fun _ _ => by positivity) (mem_univ i))) (sq_nonneg _))
  rw [← Real.sq_sqrt (x:=e) (by positivity), ← mul_pow, ← sq_abs, sum_mul]
  --> ⊢ |∑ i, MM FF mm ψ i x| ^ 2 ≤ (∑ i, (‖2‖ * ∑ k, A k + (B + ‖eps‖)) * √e) ^ 2
  refine pow_le_pow_left₀ (abs_nonneg _) (norm_sum_le_of_le (E:=ℝ) _ fun i _ => ?_) 2
  --> i : Fin n;  x✝ : i ∈ univ  ⊢ ‖MM FF mm ψ i x‖ ≤ (‖2‖ * ∑ k, A k + (B + ‖eps‖)) * √e
  rw [add_mul,mul_assoc,sum_mul]
  --> ⊢ ‖MM FF mm ψ i x‖ ≤ ‖2‖ * ∑ i, A i * √e + (B + ‖eps‖) * √e
  exact norm_add_le_of_le (norm_mul_le_of_le le_rfl (norm_sum_le_of_le _ fun k _ => norm_mul_le_of_le (hA _ _) (d i k))) (norm_mul_le_of_le (by linarith [hB (x i), norm_sub_norm_le (mm (x i)) eps]) a)
lemma key (F : Facts) (pos : ∀ f : TS (33+1), Pauli up f.1 → 0 ≤ En (Vs univ UU c) f.1) {ψ g : X (33+1) → ℝ} (t : Test ψ) (p : Pauli up ψ)
    (ig : Integrable g) (hg : ∀ x, Hf (Vs univ UU c) ψ x*∑ i, MM FF mm ψ i x ≤ g x) :
    0 ≤ (∫ x, g x)+Numerics.total*(∫ x, ψ x^2)-(∫ x, (∑ i, WS ‖x i-OO‖)*ψ x^2)/0.0000000052 := by
  have R : RM := F.2.2.1
  have wd (i : Fin (33+1)) k a : WD (ee i k) (fun x => UU (x a)) (fun x => if a = i then UD k (x a) else 0) :=
    (((wd1 i a OO k).mul 8).add (.sum (range 10) fun l _ => (wd1 i a (OO+NP l) k).mul (nZ l))).eq (fun x => by simp only [UU,sub_sub]) fun x => by
      --> i : Fin (33 + 1);  k : Fin 3;  a : Fin (33 + 1);  x : X (33 + 1)
      --> ⊢ ((8 * if a = i then -(x a - OO).ofLp k / ‖x a - OO‖ ^ 3 else 0) + ∑ i_1 ∈ range 10, nZ i_1 * if a = i then -(x a - (OO + NP i_1)).ofLp k / ‖x a - (OO + NP i_1)‖ ^ 3 else 0) = if a = i then UD k (x a) else 0
      split_ifs
      --> h✝ : a = i
      --> ⊢ 8 * (-(x a - OO).ofLp k / ‖x a - OO‖ ^ 3) + ∑ x_1 ∈ range 10, nZ x_1 * (-(x a - (OO + NP x_1)).ofLp k / ‖x a - (OO + NP x_1)‖ ^ 3) = UD k (x a)
      · simp only [UD,sub_sub]
      --> h✝ : ¬a = i  ⊢ 8 * 0 + ∑ x ∈ range 10, nZ x * 0 = 0
      · simp
  have cw : Continuous ww := by have := (cspl 1 0).continuous; unfold ww W; /-> this : Continuous (spl 1 (0 + 2))  ⊢ Continuous fun z => spl 1 2 (‖z - OO‖ ^ 2) + eps -/ fun_prop
  have A := Pos.all fun i => virial cFF cmm dvm t i (wd i) (Kpos katoU (fun z => add_nonneg (by positivity) (sum_nonneg fun k _ => mul_nonneg (nZ0 k) (by positivity))) pos t p i (wdV i 0 (wd i 0)).1.a cw (ww0 F))
  --> A : Pos fun x => ∑ i, ((Hf (Vs univ UU c) ψ x * MM FF mm ψ i x - Q1 FF UD mm ww UU (x i) (ψ x) fun k => D (ee i k) ψ x) - (∑ j ∈ univ.erase i, K2 FF ww (x i) (x j)) * ψ x ^ 2)
  have B := onebody OO qq (range nr) fk LK (fun k => shB R _) (fun k h => ⟨F.2.2.2.2.2.2.2.2.2.2.1.1 k (mem_range.1 h), fkL R k⟩) (radial F) t p (qqI R t OO)
  --> B : Pos fun x => (∑ i, qq (x i - OO) (ψ x) fun k => D (ee i k) ψ x) + (∑ k ∈ range nr, 2 * LK k) * ψ x ^ 2
  have H i P : Pos fun x => h1 (x i-P) (ψ x) fun k => D (ee i k) ψ x := by
    obtain ⟨a,b⟩ := hardy (pr i) P (ee i) (by simp [ee]) t
    --> a : Integrable (fun x => ψ x ^ 2 / ‖(pr i) x - P‖ ^ 2) volume
    --> b : ∫ (x : X (33 + 1)), ψ x ^ 2 / ‖(pr i) x - P‖ ^ 2 ≤ 4 * ∫ (x : X (33 + 1)), ∑ k, D (ee i k) ψ x ^ 2
    have j : Integrable fun x => 4*∑ k, D (ee i k) ψ x^2 := by intg t
    simp only [pra] at a b
    --> a : Integrable (fun x => ψ x ^ 2 / ‖x i - P‖ ^ 2) volume
    --> b : ∫ (x : X (33 + 1)), ψ x ^ 2 / ‖x i - P‖ ^ 2 ≤ 4 * ∫ (x : X (33 + 1)), ∑ k, D (ee i k) ψ x ^ 2
    exact ⟨j.sub a, by unfold h1; /-> ⊢ 0 ≤ ∫ (x : X (33 + 1)), (fun x => 4 * ∑ k, (fun k => D (ee i k) ψ x) k ^ 2 - ψ x ^ 2 / ‖x i - P‖ ^ 2) x -/ rwa [integral_sub j a, integral_const_mul, sub_nonneg]⟩
  have C : Pos fun x => ∑ i, eps/1088*HD (x i-OO) (ψ x) fun k => D (ee i k) ψ x := Pos.all fun i => by
    --> i : Fin (33 + 1)  ⊢ Pos fun x => eps / 1088 * HD (x i - OO) (ψ x) fun k => D (ee i k) ψ x
    simp only [HD,sub_sub]
    --> ⊢ Pos fun x => eps / 1088 * ((42 * h1 (x i - OO) (ψ x) fun k => D (ee i k) ψ x) + ∑ x_1 ∈ range 10, nZ x_1 * h1 (x i - (OO + NP x_1)) (ψ x) fun k => D (ee i k) ψ x)
    exact (((H i _).mul (by norm_num)).add (Pos.sum _ fun k _ => (H i _).mul (nZ0 k))).mul (by norm_num [eps])
  have i1 := t.l2.integrable_sq.const_mul Numerics.total
  --> i1 : Integrable (fun x => total * ψ x ^ 2) volume
  have i2 := (katoW.i t).div_const 0.0000000052
  --> i2 : Integrable (fun x => (∑ i, WS ‖x i - OO‖) * ψ x ^ 2 / 52e-10) volume
  rw [← integral_const_mul, ← integral_div, ← integral_add ig i1, ← integral_sub (ig.fun_add i1) i2]
  --> ⊢ 0 ≤ ∫ (a : X (33 + 1)), g a + total * ψ a ^ 2 - (∑ i, WS ‖a i - OO‖) * ψ a ^ 2 / 52e-10
  refine ((A.add B).add C).le ((ig.fun_add i1).sub i2) ?_
  --> ⊢ ∀ᵐ (x : X (33 + 1)), (∑ i, ((Hf (Vs univ UU c) ψ x * MM FF mm ψ i x - Q1 FF UD mm ww UU (x i) (ψ x) fun k => D (ee i k) ψ x) - (∑ j ∈ univ.erase i, K2 FF ww (x i) (x j)) * ψ x ^ 2) + ((∑ i, qq (x i - OO) (ψ x) fun k => D (ee i k) ψ x) + (∑ k ∈ range nr, 2 * LK k) * ψ x ^ 2) + ∑ i, eps / 1088 * HD (x i - OO) (ψ x) fun k => D (ee i k) ψ x) ≤ g x + total * ψ x ^ 2 - (∑ i, WS ‖x i - OO‖) * ψ x ^ 2 / 52e-10
  have ae : ∀ᵐ x : X (33+1), ∀ i j, j ≠ i → x i-x j ≠ 0 := ae_all_iff.2 fun i => ae_all_iff.2 fun j => Filter.eventually_imp_distrib_left.2 fun e => by
    --> i j : Fin (33 + 1);  e : j ≠ i  ⊢ ∀ᵐ (x : X (33 + 1)), x i - x j ≠ 0
    simpa using ae_ne (pr i-pr j) 0 (ne0 (v:=ee i 0) (by simp [ee,e]))
  filter_upwards [aeO,ae] with x x0 x1
  --> x : X (33 + 1);  x0 : ∀ (i : Fin (33 + 1)), x i - OO ≠ 0
  --> x1 : ∀ (i j : Fin (33 + 1)), j ≠ i → x i - x j ≠ 0
  choose I L hI using fun i => point F (x i) (x0 i)
  --> I : Fin (33 + 1) → ℕ;  L : ∀ (i : Fin (33 + 1)), Loc (I i) ‖x i - OO‖
  --> hI : ∀ (i : Fin (33 + 1)) (u : ℝ) (d : Fin 3 → ℝ), qq (x i - OO) u d + eps / 1088 * HD (x i - OO) u d + WS ‖x i - OO‖ * u ^ 2 / 52e-10 ≤ Q1 FF UD mm ww UU (x i) u d + (ue (I i) + (mu + 9248 * eps)) * u ^ 2
  have a := sum_le_sum (s:=univ) fun i _ => hI i (ψ x) fun k => D (ee i k) ψ x
  --> a : ∑ i, (((qq (x i - OO) (ψ x) fun k => D (ee i k) ψ x) + eps / 1088 * HD (x i - OO) (ψ x) fun k => D (ee i k) ψ x) + WS ‖x i - OO‖ * ψ x ^ 2 / 52e-10) ≤ ∑ i, ((Q1 FF UD mm ww UU (x i) (ψ x) fun k => D (ee i k) ψ x) + (ue (I i) + (mu + 9248 * eps)) * ψ x ^ 2)
  have b := (kpsd I (fun i p => (x i-OO) p/‖x i-OO‖) fun i => by
    --> i : Fin (33 + 1)  ⊢ ∑ p, (x i - OO).ofLp p / ‖x i - OO‖ * ((x i - OO).ofLp p / ‖x i - OO‖) = 1
    simp only [← sq, div_pow, ← sum_div, ← nsq]; exact div_self (by have := x0 i; positivity)).trans
    (sum_le_sum fun i _ => sum_le_sum fun j h => pairK F (L i) (L j) (x0 i) (x0 j) (x1 i j (ne_of_mem_erase h)))
  --> b : 2 * ∑ a, ue (I a) - ∑ k ∈ range nb, cc k ^ 2 ≤ ∑ i, ∑ i_1 ∈ univ.erase i, (K2 FF ww (x i) (x i_1) + K2 FF ww (x i_1) (x i))
  have sw : ∑ i, ∑ j ∈ univ.erase i, K2 FF ww (x j) (x i) = ∑ i, ∑ j ∈ univ.erase i, K2 FF ww (x i) (x j) := sum_comm' (by simp [eq_comm])
  simp only [sum_add_distrib, sw] at b
  --> b : … ≤ ∑ x_1, ∑ x_2 ∈ univ.erase x_1, K2 FF ww (x x_1) (x x_2) + ∑ x_1, ∑ x_2 ∈ univ.erase x_1, K2 FF ww (x x_1) (x x_2)
  have hg := hg x
  --> hg : Hf (Vs univ UU c) ψ x * ∑ i, MM FF mm ψ i x ≤ g x
  generalize hm : mu+9248*eps = m at a
  --> m : ℝ;  hm : mu + 9248 * eps = m;  a : … ≤ ∑ i, (… + (ue (I i) + m) * ψ x ^ 2)
  simp only [sum_add_distrib, sum_sub_distrib, ← sum_div, ← sum_mul, ← mul_sum, sum_const, card_univ, Fintype.card_fin, nsmul_eq_mul, Numerics.total, hm] at a ⊢
  --> a : ((∑ x_1, qq (x x_1 - OO) (ψ x) fun k => D (ee x_1 k) ψ x) + eps / 1088 * ∑ i, …) + (∑ i, WS ‖x i - OO‖) * ψ x ^ 2 / 52e-10 ≤ (∑ x_1, Q1 FF UD mm ww UU (x x_1) (ψ x) fun k => D (ee x_1 k) ψ x) + (∑ x, ue (I x) + ↑(33 + 1) * m) * ψ x ^ 2
  --> ⊢ ((Hf (Vs univ UU c) ψ x * ∑ i, MM FF mm ψ i x - ∑ x_1, Q1 FF UD mm ww UU (x x_1) (ψ x) fun k => D (ee x_1 k) ψ x) - (∑ i, ∑ j ∈ univ.erase i, K2 FF ww (x i) (x j)) * ψ x ^ 2 + (… + (2 * ∑ i ∈ range nr, LK i) * ψ x ^ 2) + eps / 1088 * ∑ i, …) ≤ g x + (2 * ∑ i ∈ range nr, LK i + (∑ k ∈ range nb, cc k ^ 2) / 2 + 34 * m) * ψ x ^ 2 - …
  linear_combination a+ψ x^2/2*b+hg
lemma pot (x : X n) : coulomb nuclei x+c = Vs univ UU c x := by
  have u z : (nuclei.map fun n => n.1/‖z-n.2‖).sum = UU z := by
    have e k : OO+NP k = !₂[-0.901+nx k, 0.94+ny k, nz k] := by ext l; /-> l : Fin 3  ⊢ (OO + NP k).ofLp l = !₂[-0.901 + nx k, 0.94 + ny k, nz k].ofLp l -/ fin_cases l <;> simp [OO,NP]
    simp only [UU,sub_sub,e]
    --> ⊢ … = 8 * (1 / ‖z - OO‖) + ∑ x ∈ range 10, nZ x * (1 / ‖z - !₂[-0.901 + nx x, 0.94 + ny x, nz x]‖)
    norm_num [nuclei,sum_range_succ,nx,ny,nz,nZ,OO]; ring
  have s : ∑ a, ∑ b, 1/‖x a-x b‖ = 2*∑ a, ∑ b ∈ Iio a, 1/‖x a-x b‖ := by
    simp only [← filter_gt_eq_Iio, sum_filter, two_mul]
    --> ⊢ ∑ a, ∑ b, 1 / ‖x a - x b‖ = (∑ x_1, ∑ a, if a < x_1 then 1 / ‖x x_1 - x a‖ else 0) + ∑ x_1, ∑ a, if a < x_1 then 1 / ‖x x_1 - x a‖ else 0
    conv_rhs => arg 2; rw [sum_comm]
    --> ⊢ ∑ a, ∑ b, 1 / ‖x a - x b‖ = … + ∑ y, ∑ x_1, if y < x_1 then 1 / ‖x x_1 - x y‖ else 0
    simp only [← sum_add_distrib]; refine sum_congr rfl fun a _ => sum_congr rfl fun b _ => ?_
    --> a : Fin n;  x✝¹ : a ∈ univ;  b : Fin n;  x✝ : b ∈ univ
    --> ⊢ 1 / ‖x a - x b‖ = (if b < a then 1 / ‖x a - x b‖ else 0) + if a < b then 1 / ‖x b - x a‖ else 0
    rcases lt_trichotomy a b with h|h|h
    --> h : a < b
    · simp [h,h.not_gt,norm_sub_rev]
    --> h : a = b
    · simp [h]
    --> h : b < a
    · simp [h,h.not_gt]
  simp only [coulomb,Vs,u,sum_add_distrib,sum_sub_distrib,← mul_sum,s]; /-> ⊢ ∑ x_1, ∑ j < x_1, 1 / ‖x x_1 - x j‖ - ∑ x_1, UU (x x_1) + c = c + (1 / 2 * (2 * ∑ x_1, ∑ j < x_1, 1 / ‖x x_1 - x j‖) + -1 * ∑ x_1, UU (x x_1)) -/ ring
lemma enE (P : Particles n) {V ψ : X n → ℝ} (k : Kato V) (t : Test ψ) (m : P.mass = fun _ => 1) (v : ∀ x, P.potential x = V x) : P.energy ψ = En V ψ := by
  rw [En,TT,← integral_div,← integral_add (by intg t) (k.i t)]
  --> ⊢ P.energy ψ = ∫ (a : X n), (∑ i, ∑ k, D (ee i k) ψ a ^ 2) / 2 + V a * ψ a ^ 2
  simp only [Particles.energy,kinetic,m,v,mul_one,sum_div]; /-> ⊢ ∫ (x : Fin n → Space), ∑ x_1, ∑ x_2, (fderiv ℝ ψ x) (Pi.single x_1 (EuclideanSpace.single x_2 1)) ^ 2 / 2 + V x * ψ x ^ 2 = ∫ (a : X n), ∑ x, ∑ i, D (ee x i) ψ a ^ 2 / 2 + V a * ψ a ^ 2 -/ rfl
lemma Enadd {V W ψ : X n → ℝ} (k : Kato V) (l : Kato W) (t : Test ψ) : En (fun x => V x+W x) ψ = En V ψ+∫ x, W x*ψ x^2 := by
  simp only [En,add_mul,integral_add (k.i t) (l.i t),add_assoc]
lemma bdd (P : Particles n) {V : X n → ℝ} (k : Kato V) (m : P.mass = fun _ => 1) (v : ∀ x, P.potential x = V x) {ψ} (h : P.IsState ψ) : P.groundEnergy ≤ P.energy ψ := by
  obtain ⟨C,H⟩ := k.low
  --> C : ℝ;  H : ∀ (f : X n → ℝ), Test f → ∫ (x : X n), f x ^ 2 = 1 → TT f ≤ 4 * En V f + C
  refine csInf_le ⟨-C/4,?_⟩ ⟨ψ,h,rfl⟩
  --> ⊢ -C / 4 ∈ lowerBounds (P.energy '' {ψ | P.IsState ψ})
  rintro _ ⟨f,⟨a,b,-,c⟩,rfl⟩
  --> f : (Fin n → Space) → ℝ;  a : ContDiff ℝ (↑⊤) f;  b : HasCompactSupport f
  --> c : ∫ (x : Fin n → Space), f x ^ 2 = 1  ⊢ -C / 4 ≤ P.energy f
  rw [enE P k ⟨a,b⟩ m v]; /-> ⊢ -C / 4 ≤ En V f -/ linarith [H f ⟨a,b⟩ c, TT0 f]
lemma final (F : Facts) {B : ℝ} (B0 : 0<B) (hB : 0.0000000052*Numerics.total < B) : 0 ≤ quantity ∧ quantity < B := by
  unfold quantity
  --> ⊢ 0 ≤ ((molecule 34 17 nuclei).perturb (spreadCharge 8 !₂[-0.901, 0.94, 0] 571e-7)).groundEnergy - (molecule 34 17 nuclei).groundEnergy ∧ ((molecule 34 17 nuclei).perturb (spreadCharge 8 !₂[-0.901, 0.94, 0] 571e-7)).groundEnergy - (molecule 34 17 nuclei).groundEnergy < B
  set P := molecule 34 17 nuclei
  --> ⊢ 0 ≤ (P.perturb …).groundEnergy - P.groundEnergy ∧ (P.perturb …).groundEnergy - P.groundEnergy < B
  set Q := P.perturb (spreadCharge 8 !₂[-0.901, 0.94, 0] 0.0000571)
  --> ⊢ 0 ≤ Q.groundEnergy - P.groundEnergy ∧ Q.groundEnergy - P.groundEnergy < B
  have vP x : P.potential x = Vs univ UU (nuclearRepulsion nuclei) x := pot x
  have vQ x : Q.potential x = Vs univ UU (nuclearRepulsion nuclei) x+∑ i, WS ‖x i-OO‖ := by rw [← vP]; /-> ⊢ Q.potential x = P.potential x + ∑ i, WS ‖x i - OO‖ -/ rfl
  have bP ψ (h : P.IsState ψ) := bdd P katoU rfl vP h
  --> bP : ∀ (ψ : (Fin 34 → Space) → ℝ), P.IsState ψ → P.groundEnergy ≤ P.energy ψ
  have bQ ψ (h : P.IsState ψ) := bdd Q (katoU.add katoW) rfl vQ (ψ:=ψ) h
  --> bQ : ∀ (ψ : (Fin 34 → Space) → ℝ), P.IsState ψ → Q.groundEnergy ≤ Q.energy ψ
  have eQ ψ (t : Test ψ) : Q.energy ψ = P.energy ψ+∫ x, (∑ i, WS ‖x i-OO‖)*ψ x^2 := by rw [enE Q (katoU.add katoW) t rfl vQ, enE P katoU t rfl vP, Enadd katoU katoW t]
  rcases {ψ | P.IsState ψ}.eq_empty_or_nonempty with ne|ne
  --> ne : {ψ | P.IsState ψ} = ∅
  · have : {ψ | Q.IsState ψ} = ∅ := ne
    simpa [Particles.groundEnergy,ne,this]
  --> ne : {ψ | P.IsState ψ}.Nonempty
  constructor
  --> ⊢ 0 ≤ Q.groundEnergy - P.groundEnergy
  · refine sub_nonneg.2 (le_csInf (ne.image _) ?_)
    --> ⊢ ∀ b ∈ Q.energy '' {ψ | Q.IsState ψ}, P.groundEnergy ≤ b
    rintro _ ⟨ψ,h,rfl⟩
    --> ψ : (Fin 34 → Space) → ℝ;  h : ψ ∈ {ψ | Q.IsState ψ}  ⊢ P.groundEnergy ≤ Q.energy ψ
    rw [eQ ψ ⟨h.1,h.2.1⟩]
    --> ⊢ P.groundEnergy ≤ P.energy ψ + ∫ (x : Fin 34 → Space), (∑ i, WS ‖x i - OO‖) * ψ x ^ 2
    exact le_add_of_le_of_nonneg (bP ψ h) (integral_nonneg_of_ae (aeO.mono fun x h => mul_nonneg (sum_nonneg fun i _ => by rw [WSe (norm_pos_iff.2 (h i))]; positivity) (sq_nonneg _)))
  --> ⊢ Q.groundEnergy - P.groundEnergy < B
  let V : X 34 → ℝ := Vs univ UU (nuclearRepulsion nuclei-P.groundEnergy)
  have k : Kato V := katoU
  have eP ψ (h : P.IsState ψ) : P.energy ψ = En V ψ+P.groundEnergy := by
    rw [enE P (k.add (.const P.groundEnergy)) ⟨h.1,h.2.1⟩ rfl (fun x => by simp only [vP,V,Vs]; ring), Enadd k (.const _) ⟨h.1,h.2.1⟩, integral_const_mul, h.2.2.2, mul_one]
  have st (f : TS 34) (p : Pauli 17 f.1) (n : ‖J f‖ = 1) : P.IsState f.1 := ⟨(tt f).s,(tt f).k,p,by rw [← nrm (Jae f),n,one_pow]⟩
  have pos (f : TS 34) (p : Pauli 17 f.1) : 0 ≤ En V f.1 := by
    rw [← HEn k]
    --> ⊢ 0 ≤ inner ℝ ((HH k) f) (J f)
    by_cases z : J f = 0
    --> z : J f = 0
    · simp [z]
    --> z : ¬J f = 0
    have z := norm_pos_iff.2 z
    --> z : 0 < ‖J f‖
    have s := st _ (pauliS p ‖J f‖⁻¹) (by rw [map_smul,norm_smul,norm_inv,norm_norm,inv_mul_cancel₀ z.ne'])
    --> s : P.IsState ↑(‖J f‖⁻¹ • f)
    have := bP _ s
    --> this : P.groundEnergy ≤ P.energy ↑(‖J f‖⁻¹ • f)
    rwa [eP _ s, le_add_iff_nonneg_left, ← HEn k, map_smul, map_smul, real_inner_smul_left, inner_smul_right, mul_nonneg_iff_of_pos_left (inv_pos.2 z), mul_nonneg_iff_of_pos_left (inv_pos.2 z)] at this
  obtain ⟨C,hC⟩ := Mb F 34
  --> C : ℝ
  --> hC : ∀ (ψ : X 34 → ℝ) (x : X 34), (∑ i, MM FF mm ψ i x) ^ 2 ≤ C ^ 2 * (∑ i, ∑ k, D (ee i k) ψ x ^ 2 + ψ x ^ 2)
  obtain ⟨K,hK⟩ := k.low
  --> K : ℝ;  hK : ∀ (f : X 34 → ℝ), Test f → ∫ (x : X 34), f x ^ 2 = 1 → TT f ≤ 4 * En V f + K
  have ev : ∀ᶠ d in nhds (0:ℝ), d+0.0000000052*(d+d*C^2*(4*d+K+1)+Numerics.total) < B := ContinuousAt.eventually_lt (by fun_prop) continuousAt_const (by simpa using hB)
  obtain ⟨d,d0,hd⟩ := ev.exists_gt
  --> d : ℝ;  d0 : 0 < d;  hd : d + 52e-10 * (d + d * C ^ 2 * (4 * d + K + 1) + total) < B
  obtain ⟨f,p,n,h⟩ := approx k Vsy pos (fun e e0 => by
    --> e : ℝ;  e0 : e > 0  ⊢ ∃ f, Pauli 17 ↑f ∧ ‖J f‖ = 1 ∧ En V ↑f ≤ e
    obtain ⟨_,⟨ψ,s,rfl⟩,l⟩ := exists_lt_of_csInf_lt (ne.image P.energy) (lt_add_of_pos_right P.groundEnergy e0)
    --> ψ : (Fin 34 → Space) → ℝ;  s : ψ ∈ {ψ | P.IsState ψ};  l : P.energy ψ < P.groundEnergy + e
    refine ⟨⟨ψ,s.1,s.2.1⟩,s.2.2.1,?_,by dsimp only; /-> ⊢ En V ψ ≤ e -/ linarith [eP ψ s]⟩
    --> ⊢ ‖J ⟨ψ, ⋯⟩‖ = 1
    rw [← sq_eq_sq₀ (norm_nonneg _) zero_le_one, nrm (Jae _), one_pow]; exact s.2.2.2) d0
  --> f : ↥(TS 34);  p : Pauli 17 ↑f;  n : ‖J f‖ = 1;  h : ‖(HH k) f‖ ≤ d
  have s := st f p n
  --> s : P.IsState ↑f
  have t := tt f
  --> t : Test ↑f
  have en : En V f.1 ≤ d := by rw [← HEn k]; /-> ⊢ inner ℝ ((HH k) f) (J f) ≤ d -/ exact (real_inner_le_norm _ _).trans (by rwa [n,mul_one])
  have i1 := ((Lp.memLp (HH k f)).ae_eq (Hae k f)).integrable_sq.div_const d
  --> i1 : Integrable (fun x => Hf V (↑f) x ^ 2 / d) volume
  have i2 : Integrable fun x => ∑ i, ∑ k, D (ee i k) f.1 x^2 := by intg t
  have i3 := (i2.fun_add t.l2.integrable_sq).const_mul (d*C^2)
  --> i3 : Integrable (fun x => d * C ^ 2 * (∑ i, ∑ k, D (ee i k) (↑f) x ^ 2 + ↑f x ^ 2)) volume
  have Y := key F pos t p (i1.fun_add i3) fun x => by
    --> x : X (33 + 1)
    --> ⊢ Hf (Vs univ UU (nuclearRepulsion nuclei - P.groundEnergy)) (↑f) x * ∑ i, MM FF mm (↑f) i x ≤ Hf V (↑f) x ^ 2 / d + d * C ^ 2 * (∑ i, ∑ k, D (ee i k) (↑f) x ^ 2 + ↑f x ^ 2)
    have q (a b : ℝ) : a*b ≤ a^2/d+d*b^2 := by
      rw [← sub_le_iff_le_add, le_div_iff₀ d0]; /-> ⊢ (a * b - d * b ^ 2) * d ≤ a ^ 2 -/ linarith [sq_nonneg (a-d*b), sq_nonneg a, sq_nonneg (d*b)]
    refine (q _ _).trans (add_le_add le_rfl ?_)
    --> ⊢ d * (∑ i, MM FF mm (↑f) i x) ^ 2 ≤ d * C ^ 2 * (∑ i, ∑ k, D (ee i k) (↑f) x ^ 2 + ↑f x ^ 2)
    rw [mul_assoc]; /-> ⊢ d * (∑ i, MM FF mm (↑f) i x) ^ 2 ≤ d * (C ^ 2 * (∑ i, ∑ k, D (ee i k) (↑f) x ^ 2 + ↑f x ^ 2)) -/ exact mul_le_mul_of_nonneg_left (hC _ _) d0.le
  --> Y : 0 ≤ ((∫ (x : X (33 + 1)), Hf V (↑f) x ^ 2 / d + d * C ^ 2 * (∑ i, ∑ k, D (ee i k) (↑f) x ^ 2 + ↑f x ^ 2)) + total * ∫ (x : X (33 + 1)), ↑f x ^ 2) - (∫ (x : X (33 + 1)), (∑ i, WS ‖x i - OO‖) * ↑f x ^ 2) / 52e-10
  rw [integral_add i1 i3, integral_div, integral_const_mul, integral_add i2 t.l2.integrable_sq, s.2.2.2, ← nrm (Hae k f)] at Y
  --> Y : 0 ≤ ‖(HH k) f‖ ^ 2 / d + d * C ^ 2 * ((∫ (a : X 34), ∑ i, ∑ k, D (ee i k) (↑f) a ^ 2) + 1) + total * 1 - …
  have a : ‖HH k f‖^2/d ≤ d := by rw [div_le_iff₀ d0, ← sq]; /-> ⊢ ‖(HH k) f‖ ^ 2 ≤ d ^ 2 -/ gcongr
  have b : d*C^2*(TT f.1+1) ≤ d*C^2*(4*d+K+1) := by gcongr; /-> ⊢ TT ↑f ≤ 4 * d + K -/ linarith [hK _ t s.2.2.2]
  have Z := bQ _ s
  --> Z : Q.groundEnergy ≤ Q.energy ↑f
  rw [eQ _ t, eP _ s] at Z
  --> Z : Q.groundEnergy ≤ En V ↑f + P.groundEnergy + ∫ (x : Fin 34 → Space), (∑ i, WS ‖x i - OO‖) * ↑f x ^ 2
  unfold TT at b
  --> b : d * C ^ 2 * ((∫ (x : X 34), ∑ i, ∑ k, D (ee i k) (↑f) x ^ 2) + 1) ≤ d * C ^ 2 * (4 * d + K + 1)
  linear_combination Z+en+hd+0.0000000052*(Y+a+b)
end S
end

theorem main : Facts → Claim (0) ∧ ¬Claim (0.0000164152405) := by
  intro F
  --> F : Facts
  have h := S.final F (B := 0.0000164152405) (by norm_num) (lt_of_le_of_lt F.2.2.2.2.2.2.2.2.2.2.1.2 (by norm_num))
  --> h : 0 ≤ quantity ∧ quantity < 164152405e-13
  exact ⟨h.1, not_le.2 h.2⟩
```
